# The free energy of He₂BH⁺: bounds proved in Lean

## Problem

I want rigorous lower and upper bounds on the Helmholtz free energy of the cluster He₂BH⁺ in a cavity, −T log Tr exp(−H/T), in hartree. The temperature T is 0.32 hartree, and the trace runs over all states of exactly 9 electrons, with all their spin states. A hard wall, on which the wave function vanishes, keeps the electrons inside a box about the origin, where |x|, |y| and |z| are below 4.4, 6.9 and 5.9 bohr. Otherwise the Hamiltonian is the nonrelativistic Coulomb one, with fixed point nuclei, and the energy includes their repulsion. The Lean file below gives their positions in bohr.

## Result

The exact value is between -113.579 and -30.174. The bounds differ by 73% of the size of the lower one.

## The claim in Lean 4

```lean
import Mathlib

open MeasureTheory

abbrev Space := EuclideanSpace ℝ (Fin 3)

/-- `N` quantum particles: their masses, their potential energy, and a condition on their wave function. -/
structure Particles (N : ℕ) where
  mass : Fin N → ℝ
  potential : (Fin N → Space) → ℝ
  Allowed : ((Fin N → Space) → ℝ) → Prop

def Particles.IsState {N : ℕ} (S : Particles N) (ψ : (Fin N → Space) → ℝ) : Prop :=
  ContDiff ℝ (⊤ : ℕ∞) ψ ∧ HasCompactSupport ψ ∧ S.Allowed ψ ∧ ∫ x, ψ x ^ 2 = 1

noncomputable def kinetic {N : ℕ} (mass : Fin N → ℝ) (ψ : (Fin N → Space) → ℝ)
    (x : Fin N → Space) : ℝ :=
  ∑ i, ∑ k, fderiv ℝ ψ x (Pi.single i (EuclideanSpace.single k 1)) ^ 2 / (2 * mass i)

noncomputable def Particles.energy {N : ℕ} (S : Particles N) (ψ : (Fin N → Space) → ℝ) : ℝ :=
  ∫ x, (kinetic S.mass ψ x + S.potential x * ψ x ^ 2)

noncomputable def Particles.groundEnergy {N : ℕ} (S : Particles N) : ℝ :=
  sInf (S.energy '' {ψ | S.IsState ψ})

/-- The Pauli principle for electrons, of which the first `up` have spin up and the rest spin down. -/
def Pauli {N : ℕ} (up : ℕ) (ψ : (Fin N → Space) → ℝ) : Prop :=
  ∀ i j : Fin N, i ≠ j → (i.val < up ↔ j.val < up) → ∀ x, ψ (x ∘ Equiv.swap i j) = -ψ x

/-- The Coulomb energy of electrons at `x`, among nuclei given as (charge, position). -/
noncomputable def coulomb {N : ℕ} (nuclei : List (ℝ × Space)) (x : Fin N → Space) : ℝ :=
  ∑ i, ((∑ j ∈ Finset.Iio i, 1 / ‖x i - x j‖) - (nuclei.map fun n => n.1 / ‖x i - n.2‖).sum)

/-- The Coulomb repulsion of the nuclei, with each pair counted once. -/
noncomputable def nuclearRepulsion : List (ℝ × Space) → ℝ
  | [] => 0
  | n :: rest => (rest.map fun m => n.1 * m.1 / ‖n.2 - m.2‖).sum + nuclearRepulsion rest

/-- `N` electrons, `up` of them with spin up, among fixed nuclei. -/
noncomputable def molecule (N up : ℕ) (nuclei : List (ℝ × Space)) : Particles N where
  mass _ := 1
  potential x := coulomb nuclei x + nuclearRepulsion nuclei
  Allowed := Pauli up

/-- The same particles, with a further condition on their wave function. -/
def Particles.restrict {N : ℕ} (S : Particles N) (P : ((Fin N → Space) → ℝ) → Prop) : Particles N :=
  { S with Allowed := fun ψ => S.Allowed ψ ∧ P ψ }

/-- The same particles, with `V` added to their potential energy. -/
def Particles.perturb {N : ℕ} (S : Particles N) (V : (Fin N → Space) → ℝ) : Particles N :=
  { S with potential := fun x => S.potential x + V x }

/-- The energy levels, by the min-max principle. They are counted from 0, with multiplicity. -/
noncomputable def Particles.level {N : ℕ} (S : Particles N) (k : ℕ) : ℝ :=
  sInf {E | ∃ ψ : Fin (k + 1) → (Fin N → Space) → ℝ, ∀ c : Fin (k + 1) → ℝ, ∑ a, c a ^ 2 = 1 →
    S.IsState (∑ a, c a • ψ a) ∧ S.energy (∑ a, c a • ψ a) ≤ E}

noncomputable def mean {N : ℕ} (f ψ : (Fin N → Space) → ℝ) : ℝ :=
  ∫ x, f x * ψ x ^ 2

/-- The value of `A` in the ground state, or its least value if there are several: the lower limit of
`A ψ` as the energy of `ψ` tends to the lowest. -/
noncomputable def Particles.groundValue {N : ℕ} (S : Particles N) (A : ((Fin N → Space) → ℝ) → ℝ) : ℝ :=
  sSup {a | ∃ ε > 0, ∀ ψ, S.IsState ψ → S.energy ψ ≤ S.groundEnergy + ε → a ≤ A ψ}

/-- The same particles, kept inside `region` by a hard wall. -/
def Particles.confine {N : ℕ} (S : Particles N) (region : Set Space) : Particles N :=
  S.restrict fun ψ => ∀ x, ψ x ≠ 0 → ∀ i, x i ∈ region

/-- The trace of exp(-H / T), as a supremum over finite orthonormal families of states. -/
noncomputable def Particles.partitionFunction {N : ℕ} (S : Particles N) (T : ℝ) : ℝ :=
  sSup {Z | ∃ (n : ℕ) (ψ : Fin n → (Fin N → Space) → ℝ), (∀ a, S.IsState (ψ a)) ∧
    (∀ a b, a ≠ b → ∫ x, ψ a x * ψ b x = 0) ∧ Z = ∑ a, Real.exp (-S.energy (ψ a) / T)}

noncomputable def nuclei : List (ℝ × Space) :=
  [(5, !₂[0.412, -1.495, 0]), (1, !₂[-1.817, -2.013, 0]), (2, !₂[-0.061, 2.372, 2.634]),
   (2, !₂[-0.061, 2.372, -2.634])]

def region : Set Space :=
  {r | |r 0| < 4.4 ∧ |r 1| < 6.9 ∧ |r 2| < 5.9}

noncomputable def quantity : ℝ :=
  -0.32 * Real.log (∑ up ∈ Finset.range 10,
    ((molecule 9 up nuclei).confine region).partitionFunction 0.32)

def Claim (bound : ℝ) : Prop :=
  bound ≤ quantity
```

## Numerical facts

These assertions were checked in ball arithmetic. The proof assumes them, as the proposition `Facts` about exact real numbers, with their definitions in the namespace `Numerics`. A body of `...` stands for an array in the certificate.

```python
# Left out here: 65 repetitive lines, which define qm_gauss_derivative, qm_gauss_coefficient, qm_boys_down, qm_hermite_coulomb, qm_expansion, qm_product, qm_overlap, qm_slopes, qm_triple, al, ce, co.

def nz(a:Nat)->Real:
    return real(5) if a==0 else real(1) if a==1 else real(2)
def tri(k:Nat,x:Real,y:Real,z:Real)->Real:
    return x if k==0 else y if k==1 else z
def nx(a:Nat,k:Nat)->Real:
    return tri(k,0.412,-1.495,0) if a==0 else tri(k,-1.817,-2.013,0) if a==1 else tri(k,-0.061,2.372,2.634) if a==2 else tri(k,-0.061,2.372,-2.634)
nr=sum(nz(a)*nz(b)/sqrt(sum((nx(a,k)-nx(b,k))**2 for k in range(3))) for a in range(4) for b in range(a))
def ov(p:Nat,q:Nat,k:Nat)->Real:
    return qm_overlap(al(p),ce(p,k),0,al(q),ce(q,k),0)
def sm(p:Nat,q:Nat)->Real:
    return prod(ov(p,q,k) for k in range(3))
@table(18,18,3)
def pr(p:Nat,q:Nat,k:Nat)->Real:
    return qm_product(al(p),ce(p,k),0,al(q),ce(q,k),0,0)
def pc(p:Nat,q:Nat,k:Nat)->Real:
    return (al(p)*ce(p,k)+al(q)*ce(q,k))/(al(p)+al(q))
def hs(p:Nat,q:Nat,x:Real)->Real:
    return pr(p,q,0)*(pr(p,q,1)*(pr(p,q,2)*x))
def kin(p:Nat,q:Nat)->Real:
    return sum(prod(qm_slopes(al(p),ce(p,j),0,al(q),ce(q,j),0) if j==k else ov(p,q,j) for j in range(3))/2 for k in range(3))
def att(p:Nat,q:Nat,a:Nat)->Real:
    return 2*pi/(al(p)+al(q))*hs(p,q,boys(0,(al(p)+al(q))*sum((pc(p,q,k)-nx(a,k))**2 for k in range(3))))
def er(p:Nat,q:Nat,r:Nat,s:Nat)->Real:
    a=al(p)+al(q)
    b=al(r)+al(s)
    return 2*pi**2*sqrt(pi/(a+b))/(a*b)*hs(p,q,hs(r,s,boys(0,a*b/(a+b)*sum((pc(p,q,k)-pc(r,s,k))**2 for k in range(3)))))
def mo(p:Nat,q:Nat)->Real:
    return sum(prod(qm_triple(al(p),ce(p,j),0,al(q),ce(q,j),0,0,0,14 if j==k else 0) for j in range(3))/tri(k,4.4,6.9,5.9)**14 for k in range(3))
@table(2,5,5)
def gw(s:Nat,i:Nat,j:Nat)->Real:
    return sum(co(s,j,p)*sum(sm(p,q)*co(s,i,q) for q in range(18)) for p in range(18))-sum(gw(s,k,j)*gw(s,k,i)/gw(s,k,k) for k in range(i))
@table(2,5,18)
def gu(s:Nat,i:Nat,p:Nat)->Real:
    return (co(s,i,p)-sum(gw(s,k,i)/sqrt(gw(s,k,k))*gu(s,k,p) for k in range(i)))/sqrt(gw(s,i,i))
def da(p:Nat,q:Nat)->Real:
    return sum(gu(0,i,p)*gu(0,i,q) for i in range(5))
def db(p:Nat,q:Nat)->Real:
    return sum(gu(1,i,p)*gu(1,i,q) for i in range(4))
ee=nr+sum((da(p,q)+db(p,q))*(kin(p,q)-sum(nz(a)*att(p,q,a) for a in range(4))) for p in range(18) for q in range(18))+sum(((da(p,q)+db(p,q))*(da(r,s)+db(r,s))-da(p,s)*da(q,r)-db(p,s)*db(q,r))*er(p,q,r,s) for p in range(18) for q in range(18) for r in range(18) for s in range(18))/2
ew=sum((da(p,q)+db(p,q))*mo(p,q) for p in range(18) for q in range(18))
def zl(x:Real)->Real:
    return sqrt(pi/((pi/(2*x))**2/16))/2+1
zb=exp(-(nr+1.78-99.92)/0.32)*(zl(4.4)*zl(6.9)*zl(5.9))**9
assert all(0<al(p) for p in range(18))
assert all(0<gw(0,i,i) for i in range(5))
assert all(0<gw(1,i,i) for i in range(4))
assert ee+113*ew<(-30.175)
assert 7<nr
assert nr<8
assert (-113.579)< -0.32*log(10*zb)
```

The certificate's arrays, by value or by size: al: 18; ce: 18 × 3; co: 2 × 5 × 18.

## Proof

Comments that start with `-->` or `/->` are Lean's own output: what is new in the first goal and its hypotheses before the next tactic, apart from very long entries. In them, … is a subterm that hasn't changed since that goal or hypothesis was last shown.

```lean
-- Left out here: 1361 repetitive declarations (Config, unit, unitOf, …, orbitals_of_gramSchmidt).
section
open QM QM.Modes Finset Real
noncomputable section
def LL : Fin 3 → ℝ := ![4.4,6.9,5.9]
lemma LLp (k) : 4.4 ≤ LL k := by fin_cases k <;> norm_num [LL]
lemma reg (y : Space) : y ∈ region ↔ ∀ k, |y k| < LL k := by simp [region,Fin.forall_fin_succ,LL]
def ix : Fin 9 × Fin 3 ≃ Fin 27 := finProdFinEquiv
def fl : (Fin 27 → ℝ) ≃L[ℝ] Config 9 := LinearEquiv.toContinuousLinearEquiv
 { toFun := fun x i => .toLp 2 fun k => x (ix (i,k))
   invFun := fun x j => x (ix.symm j).1 (ix.symm j).2
   map_add' := fun _ _ => rfl
   map_smul' := fun _ _ => rfl
   left_inv := fun x => by simp
   right_inv := fun x => by simp }
lemma fla (x i k) : fl x i k = x (ix (i,k)) := rfl
lemma fli : ∃ c : ℝ, 0<c ∧ ∀ f : Config 9 → ℝ, ∫ x, f (fl x) = c * ∫ x, f x := by
  let m := Measure.map fl volume
  haveI : m.IsAddHaarMeasure := fl.isAddHaarMeasure_map _
  refine ⟨m.addHaarScalarFactor volume, by exact_mod_cast Measure.addHaarScalarFactor_pos_of_isAddHaarMeasure m volume,fun f => ?_⟩
  --> f : Config 9 → ℝ
  --> ⊢ ∫ (x : Fin 27 → ℝ), f (fl x) = ↑(m.addHaarScalarFactor volume) * ∫ (x : Config 9), f x
  have h : ∫ x, f x ∂m = ∫ x, f (fl x) := fl.toHomeomorph.measurableEmbedding.integral_map f
  rw [←h]
  --> ⊢ ∫ (x : Config 9), f x ∂m = ↑(m.addHaarScalarFactor volume) * ∫ (x : Config 9), f x
  conv_lhs => rw [Measure.isAddLeftInvariant_eq_smul m volume]
  --> ⊢ ∫ (x : Config 9), f x ∂m.addHaarScalarFactor volume • volume = …
  rw [integral_smul_nnreal_measure]; /-> ⊢ m.addHaarScalarFactor volume • ∫ (x : Config 9), f x ∂volume = … -/ rfl
def LJ (j : Fin 27) := LL (ix.symm j).2
lemma LJp (j) : -LJ j < LJ j := by have := LLp (ix.symm j).2; unfold LJ; /-> this : 4.4 ≤ LL (ix.symm j).2  ⊢ -LL (ix.symm j).2 < LL (ix.symm j).2 -/ linarith
def mu := Measure.pi fun j => volume.restrict (Set.Ico (-LJ j) (LJ j))
def md (m : Fin 27 → ℕ) (x : Fin 27 → ℝ) := ∏ j, cosineMode (-LJ j) (LJ j) (m j) (x j)
def ev (j) (n : ℕ) := (n*π/(LJ j - -LJ j))^2
lemma par : Parseval mu md := parseval_pi fun j => parseval_cosineMode (LJp j)
lemma mue : mu = volume.restrict (Set.univ.pi fun j => Set.Ico (-LJ j) (LJ j)) := (Measure.restrict_pi_pi _ _).symm
lemma ml {f : Config 9 → ℝ} (h : Test f) (m : Measure (Fin 27 → ℝ)) [IsFiniteMeasureOnCompacts m] : MemLp (fun x => f (fl x)) 2 m :=
  (h.smooth.continuous.comp fl.continuous).memLp_of_hasCompactSupport (h.compact.comp_homeomorph fl.toHomeomorph)
instance : IsFiniteMeasure mu := by unfold mu; infer_instance
lemma en {f : Config 9 → ℝ} (h : Test f) (i k s) : ∑ m ∈ s, ev (ix (i,k)) (m (ix (i,k))) * (∫ x, md m x*f (fl x) ∂mu)^2 ≤ ∫ x, pd (unitOf i k) f (fl x)^2 := by
  have d : Test (pd (unitOf i k) f) := by fun_prop
  refine (energy_pi (fun j => parseval_cosineMode (LJp j)) (ml h mu) (ml d mu).integrable_sq (ε:=ev (ix (i,k))) (fun _ => sq_nonneg _) (ix (i,k)) (fun x s => ?_) s).trans ?_
  --> x : Fin (26 + 1) → ℝ;  s : Finset ℕ
  --> ⊢ ∑ m ∈ s, ev (ix (i, k)) m * (∫ (t : ℝ) in Set.Ico (-LJ (ix (i, k))) (LJ (ix (i, k))), cosineMode (-LJ (ix (i, k))) (LJ (ix (i, k))) m t * f (fl (Function.update x (ix (i, k)) t)) ∂volume) ^ 2 ≤ ∫ (t : ℝ) in Set.Ico (-LJ (ix (i, k))) (LJ (ix (i, k))), pd (unitOf i k) f (fl (Function.update x (ix (i, k)) t)) ^ 2 ∂volume
  · have u : fl (Pi.single (ix (i,k)) 1) = unitOf i k := by
      ext a b; /-> a : Fin 9;  b : Fin 3  ⊢ (fl (Pi.single (ix (i, k)) 1) a).ofLp b = (unitOf i k a).ofLp b -/ by_cases a=i <;> simp [fla,unitOf,QM.unit,Pi.single_apply, *]
    have D (t) : deriv (fun t => f (fl (Function.update x (ix (i,k)) t))) t = pd (unitOf i k) f (fl (Function.update x (ix (i,k)) t)) := by
      rw [←u]
      --> ⊢ … = pd (fl (Pi.single (ix (i, k)) 1)) f …
      exact ((h.smooth.differentiable (by simp) _).hasFDerivAt.comp_hasDerivAt t (fl.hasFDerivAt.comp_hasDerivAt t (hasDerivAt_update x _ t))).deriv
    simp only [←D]
    --> ⊢ … ≤ ∫ (t : ℝ) in …, deriv (fun t => f …) t ^ 2 ∂volume
    exact (expands_cosine_interval (LJp _) ((h.smooth.of_le (by simp)).comp (fl.contDiff.comp (contDiff_update _ x _)))).energy s
  --> ⊢ (∫ (x : Fin (26 + 1) → ℝ), pd (unitOf i k) f (fl x) ^ 2 ∂Measure.pi fun j => volume.restrict (Set.Ico (-LJ j) (LJ j))) ≤ …
  · change ∫ x, _ ∂mu ≤ _
    --> ⊢ ∫ (x : Fin 27 → ℝ), pd (unitOf i k) f (fl x) ^ 2 ∂mu ≤ ∫ (x : Fin 27 → ℝ), pd (unitOf i k) f (fl x) ^ 2
    rw [mue]; /-> ⊢ ∫ (x : Fin 27 → ℝ) in Set.univ.pi fun j => Set.Ico (-LJ j) (LJ j), pd (unitOf i k) f (fl x) ^ 2 ∂volume ≤ … -/ exact setIntegral_le_integral (ml d volume).integrable_sq (.of_forall fun _ => sq_nonneg _)
def KK (f : Config 9 → ℝ) := ∑ i, ∫ x, gradSqOf i f x
lemma jen {κ : Type} {e c : κ → ℝ} {n K b : ℝ} (h : Expanded e c n (n*K)) (p : ∀ m, 0≤e m) (hb : 0≤b) : ∃ z, HasSum (fun m => exp (-b*e m)*c m^2) z ∧ n*exp (-b*K) ≤ z := by
  have s : Summable fun m => exp (-b*e m)*c m^2 := h.norm.summable.of_nonneg_of_le (fun _ => by positivity) fun m => mul_le_of_le_one_left (sq_nonneg _) (exp_le_one_iff.2 (by nlinarith [p m]))
  have t := summable_of_sum_le (fun m => mul_nonneg (p m) (sq_nonneg (c m))) h.energy
  --> t : Summable fun m => e m * c m ^ 2
  refine ⟨_,s.hasSum,le_trans ?_ (hasSum_le (fun m => ?_) (((h.norm.mul_left (1+b*K)).sub (t.hasSum.mul_left b)).mul_right (exp (-b*K))) s.hasSum)⟩
  --> ⊢ n * rexp (-b * K) ≤ ((1 + b * K) * n - b * ∑' (b : κ), e b * c b ^ 2) * rexp (-b * K)
  · gcongr; /-> ⊢ n ≤ (1 + b * K) * n - b * ∑' (b : κ), e b * c b ^ 2 -/ nlinarith [t.tsum_le_of_sum_le h.energy]
  --> m : κ  ⊢ ((1 + b * K) * c m ^ 2 - b * (e m * c m ^ 2)) * rexp (-b * K) ≤ rexp (-b * e m) * c m ^ 2
  · rw [show -b*e m=(b*K-b*e m)+ -b*K by ring,exp_add]
    --> ⊢ … ≤ rexp (b * K - b * e m) * rexp (-b * K) * c m ^ 2
    linear_combination (exp (-b*K)*c m^2)*add_one_le_exp (b*K-b*e m)
lemma gs {a : ℝ} (h : 0<a) (n) : ∑ i ∈ range (n+1), exp (-a*(i:ℝ)^2) ≤ √(π/a)/2+1 := by
  have A : AntitoneOn (fun x : ℝ => exp (-a*x^2)) (Set.Icc 0 (0+(n:ℝ))) := fun x hx y _ l => exp_le_exp.2 (by nlinarith [pow_le_pow_left₀ hx.1 l 2])
  have B := A.sum_le_integral
  --> B : ∑ i ∈ range n, rexp (-a * (0 + ↑(i + 1)) ^ 2) ≤ ∫ (x : ℝ) in 0..0 + ↑n, rexp (-a * x ^ 2)
  rw [intervalIntegral.integral_of_le (by positivity)] at B
  --> B : ∑ i ∈ range n, rexp (-a * (0 + ↑(i + 1)) ^ 2) ≤ ∫ (x : ℝ) in Set.Ioc 0 (0 + ↑n), rexp (-a * x ^ 2) ∂volume
  have C := B.trans (setIntegral_mono_set (t:=Set.Ioi 0) (integrable_exp_neg_mul_sq h).integrableOn (.of_forall fun _ => (exp_pos _).le) (.of_forall fun _ h => h.1))
  --> C : ∑ i ∈ range n, rexp (-a * (0 + ↑(i + 1)) ^ 2) ≤ ∫ (x : ℝ) in Set.Ioi 0, rexp (-a * x ^ 2) ∂volume
  rw [integral_gaussian_Ioi] at C
  --> C : ∑ i ∈ range n, rexp (-a * (0 + ↑(i + 1)) ^ 2) ≤ √(π / a) / 2
  simpa [sum_range_succ'] using C
def ZZ := ∏ j, (√(π/((π/(2*LJ j))^2/16))/2+1)
lemma zs (s : Finset (Fin 27 → ℕ)) : ∑ m ∈ s, exp (-(1/16)*∑ j, ev j (m j)) ≤ ZZ := by
  have : s ⊆ Fintype.piFinset fun j => range (s.sup (· j)+1) := fun m h => Fintype.mem_piFinset.2 fun j => mem_range_succ_iff.2 (le_sup (f:=(· j)) h)
  refine (sum_le_sum_of_subset_of_nonneg this fun _ _ _ => (exp_pos _).le).trans ?_
  --> ⊢ ∑ i ∈ Fintype.piFinset fun j => range ((s.sup fun x => x j) + 1), rexp (-(1 / 16) * ∑ j, ev j (i j)) ≤ ZZ
  simp only [mul_sum,exp_sum]
  --> ⊢ ∑ x ∈ …, ∏ x_1, rexp (-(1 / 16) * ev x_1 (x x_1)) ≤ ZZ
  rw [←prod_univ_sum _ fun j n => exp (-(1/16)*ev j n)]
  --> ⊢ ∏ i, ∑ j ∈ range ((s.sup fun x => x i) + 1), rexp (-(1 / 16) * ev i j) ≤ ZZ
  refine prod_le_prod (fun _ _ => by positivity) fun j _ => ?_
  --> j : Fin 27;  x✝ : j ∈ univ
  --> ⊢ ∑ j_1 ∈ range ((s.sup fun x => x j) + 1), rexp (-(1 / 16) * ev j j_1) ≤ √(π / ((π / (2 * LJ j)) ^ 2 / 16)) / 2 + 1
  have : 0<LJ j := by linarith [LJp j]
  refine le_trans (sum_le_sum fun n _ => exp_le_exp.2 (le_of_eq ?_)) (gs (by positivity) _)
  --> n : ℕ;  x✝ : n ∈ range ((s.sup fun x => x j) + 1)
  --> ⊢ -(1 / 16) * ev j n = -((π / (2 * LJ j)) ^ 2 / 16) * ↑n ^ 2
  unfold ev; /-> ⊢ -(1 / 16) * (↑n * π / (LJ j - -LJ j)) ^ 2 = -((π / (2 * LJ j)) ^ 2 / 16) * ↑n ^ 2 -/ ring
lemma heat {n} (f : Fin n → Config 9 → ℝ) (t : ∀ a, Test (f a)) (w : ∀ a x, f a x≠0 → ∀ i, x i ∈ region) (o : ∀ a b, ∫ x, f a x*f b x = if a=b then 1 else 0) : ∑ a, exp (-(1/16)*KK (f a)) ≤ ZZ := by
  obtain ⟨c,cp,I⟩ := fli
  --> c : ℝ;  cp : 0 < c
  --> I : ∀ (f : Config 9 → ℝ), ∫ (x : Fin 27 → ℝ), f (fl x) = c * ∫ (x : Config 9), f x
  have O (a b) : ∫ x, f a (fl x)*f b (fl x) ∂mu = c*if a=b then 1 else 0 := by
    rw [←o,←I,mue]
    --> ⊢ ∫ (x : Fin 27 → ℝ) in Set.univ.pi fun j => Set.Ico (-LJ j) (LJ j), f a (fl x) * f b (fl x) ∂volume = ∫ (x : Fin 27 → ℝ), f a (fl x) * f b (fl x)
    refine setIntegral_eq_integral_of_forall_compl_eq_zero fun x hx => ?_
    --> x : Fin 27 → ℝ;  hx : x ∉ Set.univ.pi fun j => Set.Ico (-LJ j) (LJ j)  ⊢ f a (fl x) * f b (fl x) = 0
    by_contra h
    --> h : ¬f a (fl x) * f b (fl x) = 0  ⊢ False
    refine hx fun j _ => ?_
    --> j : Fin 27;  x✝ : j ∈ Set.univ  ⊢ x j ∈ (fun j => Set.Ico (-LJ j) (LJ j)) j
    have := abs_lt.1 ((reg _).1 (w a _ (left_ne_zero_of_mul h) (ix.symm j).1) (ix.symm j).2)
    --> this : -LL (ix.symm j).2 < (fl x (ix.symm j).1).ofLp (ix.symm j).2 ∧ (fl x (ix.symm j).1).ofLp (ix.symm j).2 < LL (ix.symm j).2
    simp [fla] at this
    --> this : -LL (ix.symm j).2 < x j ∧ x j < LL (ix.symm j).2
    exact ⟨this.1.le,this.2⟩
  have X (a) : Expanded (fun m : Fin 27 → ℕ => ∑ j, ev j (m j)) (fun m => ∫ x, md m x*f a (fl x) ∂mu) c (c*KK (f a)) := by
    have T := t a
    --> T : Test (f a)
    refine ⟨by simpa [sq,O] using par.hasSum _ (ml T mu),fun s => ?_⟩
    --> s : Finset (Fin 27 → ℕ)
    --> ⊢ ∑ m ∈ s, (∑ j, ev j (m j)) * (∫ (x : Fin 27 → ℝ), md m x * f a (fl x) ∂mu) ^ 2 ≤ c * KK (f a)
    simp only [sum_mul]
    --> ⊢ ∑ x ∈ s, ∑ i, ev i (x i) * (∫ (x_1 : Fin 27 → ℝ), md x x_1 * f a (fl x_1) ∂mu) ^ 2 ≤ c * KK (f a)
    rw [sum_comm,←ix.sum_comp,Fintype.sum_prod_type,KK,mul_sum]
    --> ⊢ ∑ x, ∑ y, ∑ x_1 ∈ s, ev (ix (x, y)) (x_1 (ix (x, y))) * (∫ (x : Fin 27 → ℝ), md x_1 x * f a (fl x) ∂mu) ^ 2 ≤ ∑ i, c * ∫ (x : Config 9), gradSqOf i (f a) x
    refine sum_le_sum fun i _ => ?_
    --> i : Fin 9;  x✝ : i ∈ univ
    --> ⊢ ∑ y, ∑ x ∈ s, ev (ix (i, y)) (x (ix (i, y))) * (∫ (x_1 : Fin 27 → ℝ), md x x_1 * f a (fl x_1) ∂mu) ^ 2 ≤ …
    unfold gradSqOf
    --> ⊢ … ≤ c * ∫ (x : Config 9), ∑ k, pd (unitOf i k) (f a) x ^ 2
    rw [integral_finsetSum _ (by intros; fun_prop),mul_sum]
    --> ⊢ … ≤ ∑ i_1, c * ∫ (a_1 : Config 9), pd (unitOf i i_1) (f a) a_1 ^ 2
    exact sum_le_sum fun k _ => by rw [←I]; /-> k : Fin 3;  x✝ : k ∈ univ  ⊢ ∑ x ∈ s, ev (ix (i, k)) (x (ix (i, k))) * … ≤ ∫ (x : Fin 27 → ℝ), pd (unitOf i k) (f a) (fl x) ^ 2 -/ exact en T i k s
  choose z hz lz using fun a => jen (b:=1/16) (X a) (fun m => sum_nonneg fun _ _ => sq_nonneg _) (by norm_num)
  --> z : Fin n → ℝ
  --> hz : ∀ (a : Fin n), HasSum (fun m => rexp (-(1 / 16) * ∑ j, ev j (m j)) * (∫ (x : Fin 27 → ℝ), md m x * f a (fl x) ∂mu) ^ 2) (z a)
  --> lz : ∀ (a : Fin n), c * rexp (-(1 / 16) * KK (f a)) ≤ z a
  have B (m) : ∑ a, (∫ x, md m x*f a (fl x) ∂mu)^2 ≤ c := by
    have := QM.bessel (u:=fun a x => (√c)⁻¹*f a (fl x)) univ (fun a _ => (ml (t a) mu).const_mul _) (fun a _ b _ => by
      --> a : Fin n;  x✝¹ : a ∈ univ;  b : Fin n;  x✝ : b ∈ univ
      --> ⊢ ∫ (x : Fin 27 → ℝ), (√c)⁻¹ * f a (fl x) * ((√c)⁻¹ * f b (fl x)) ∂mu = if a = b then 1 else 0
      simp only [mul_mul_mul_comm (√c)⁻¹ (f a _)]
      --> ⊢ ∫ (x : Fin 27 → ℝ), (√c)⁻¹ * (√c)⁻¹ * (f a (fl x) * f b (fl x)) ∂mu = if a = b then 1 else 0
      rw [integral_const_mul,O,←mul_inv,mul_self_sqrt cp.le,inv_mul_cancel_left₀ cp.ne']) (par.memLp m)
    --> this : ∑ i, (∫ (x : Fin 27 → ℝ), (√c)⁻¹ * f i (fl x) * md m x ∂mu) ^ 2 ≤ ∫ (x : Fin 27 → ℝ), md m x ^ 2 ∂mu
    have N : ∫ x, md m x^2 ∂mu=1 := by
      simp only [md,sq,←prod_mul_distrib,mu]
      --> ⊢ (∫ (x : Fin 27 → ℝ), ∏ x_1, cosineMode (-LJ x_1) (LJ x_1) (m x_1) (x x_1) * cosineMode (-LJ x_1) (LJ x_1) (m x_1) (x x_1) ∂Measure.pi fun j => volume.restrict (Set.Ico (-LJ j) (LJ j))) = 1
      rw [integral_fintype_prod_eq_prod (fun j x => cosineMode (-LJ j) (LJ j) (m j) x*cosineMode (-LJ j) (LJ j) (m j) x)]
      --> ⊢ ∏ i, ∫ (x : ℝ) in Set.Ico (-LJ i) (LJ i), cosineMode (-LJ i) (LJ i) (m i) x * cosineMode (-LJ i) (LJ i) (m i) x = 1
      simp [integral_cosineMode_mul (LJp _)]
    simp only [N,mul_assoc,integral_const_mul,mul_pow,inv_pow,sq_sqrt cp.le,←mul_sum] at this
    --> this : c⁻¹ * ∑ i, (∫ (a : Fin 27 → ℝ), f i (fl a) * md m a ∂mu) ^ 2 ≤ 1
    simpa [mul_comm] using (inv_mul_le_iff₀ cp).1 this
  refine le_of_mul_le_mul_left ?_ cp
  --> ⊢ c * ∑ a, rexp (-(1 / 16) * KK (f a)) ≤ c * ZZ
  rw [mul_sum]
  --> ⊢ ∑ i, c * rexp (-(1 / 16) * KK (f i)) ≤ c * ZZ
  refine (sum_le_sum fun a _ => lz a).trans (hasSum_le_of_sum_le (hasSum_sum fun a _ => hz a) fun s => ?_)
  --> s : Finset (Fin 27 → ℕ)
  --> ⊢ ∑ i ∈ s, ∑ i_1, rexp (-(1 / 16) * ∑ j, ev j (i j)) * (∫ (x : Fin 27 → ℝ), md i x * f i_1 (fl x) ∂mu) ^ 2 ≤ c * ZZ
  refine le_trans ?_ (mul_le_mul_of_nonneg_left (zs s) cp.le)
  --> ⊢ … ≤ c * ∑ m ∈ s, rexp (-(1 / 16) * ∑ j, ev j (m j))
  rw [mul_sum]
  --> ⊢ … ≤ ∑ i ∈ s, c * rexp (-(1 / 16) * ∑ j, ev j (i j))
  refine sum_le_sum fun m _ => ?_
  --> m : Fin 27 → ℕ;  x✝ : m ∈ s
  --> ⊢ ∑ i, rexp (-(1 / 16) * ∑ j, ev j (m j)) * (∫ (x : Fin 27 → ℝ), md m x * f i (fl x) ∂mu) ^ 2 ≤ c * rexp (-(1 / 16) * ∑ j, ev j (m j))
  rw [←mul_sum,mul_comm c]; /-> ⊢ rexp (-(1 / 16) * ∑ j, ev j (m j)) * ∑ i, … ≤ rexp (-(1 / 16) * ∑ j, ev j (m j)) * c -/ exact mul_le_mul_of_nonneg_left (B m) (exp_pos _).le
end
end

-- Module Lo
section
open QM Finset Real
noncomputable section
def RR : Fin 4 → Space := ![!₂[0.412,-1.495,0],!₂[-1.817,-2.013,0],!₂[-0.061,2.372,2.634],!₂[-0.061,2.372,-2.634]]
def th (y : Space) := π/17.729114*(2.229*(y 1+1.495)-0.518*(y 0-0.412))
@[fun_prop] lemma tht : Tempered th := by unfold th; /-> ⊢ Tempered fun y => π / 17.729114 * (2.229 * (y.ofLp 1 + 1.495) - 0.518 * (y.ofLp 0 - 0.412)) -/ fun_prop
lemma thl (x y) : |th x-th y| ≤ 0.406*‖x-y‖ := by
  have : |2.229*(x 1-y 1)-0.518*(x 0-y 0)| ≤ 2.289*‖x-y‖ := by
    apply abs_le_of_sq_le_sq _ (by positivity)
    --> ⊢ (2.229 * (x.ofLp 1 - y.ofLp 1) - 0.518 * (x.ofLp 0 - y.ofLp 0)) ^ 2 ≤ (2.289 * ‖x - y‖) ^ 2
    rw [mul_pow,EuclideanSpace.norm_sq_eq]; simp [Fin.sum_univ_three]
    --> ⊢ … ≤ 2.289 ^ 2 * ((x.ofLp 0 - y.ofLp 0) ^ 2 + (x.ofLp 1 - y.ofLp 1) ^ 2 + (x.ofLp 2 - y.ofLp 2) ^ 2)
    nlinarith [sq_nonneg (0.518*(x 1-y 1)+2.229*(x 0-y 0)),sq_nonneg (x 0-y 0),sq_nonneg (x 1-y 1),sq_nonneg (x 2-y 2)]
  rw [show th x-th y=π/17.729114*(2.229*(x 1-y 1)-0.518*(x 0-y 0)) by unfold th; ring,abs_mul,abs_of_pos (by positivity)]
  --> ⊢ π / 17.729114 * |2.229 * (x.ofLp 1 - y.ofLp 1) - 0.518 * (x.ofLp 0 - y.ofLp 0)| ≤ 0.406 * ‖x - y‖
  grw [this,pi_lt_d4]; /-> ⊢ 3.1416 / 17.729114 * (2.289 * ‖x - y‖) ≤ 0.406 * ‖x - y‖ -/ linarith [norm_nonneg (x-y)]
lemma sb (u : ℝ) : sin u^2 ≤ 0.77*|u| := by
  obtain ⟨v,rfl⟩ : ∃ v, u=2*v := ⟨u/2,by ring⟩
  --> ⊢ sin (2 * v) ^ 2 ≤ 0.77 * |2 * v|
  rw [sin_two_mul,mul_pow,mul_pow,cos_sq',←sq_abs (sin v),abs_mul,abs_two]
  --> ⊢ 2 ^ 2 * |sin v| ^ 2 * (1 - |sin v| ^ 2) ≤ 0.77 * (2 * |v|)
  have : 0≤|sin v| *(|sin v|-0.577)^2*(|sin v|+1.154) := by positivity
  have l : |sin v|≤|v| := abs_sin_le_abs
  have : 0≤|sin v| *(|sin v|-0.57735)^2*(|sin v|+1.1547) := by positivity
  nlinarith [abs_nonneg (sin v),abs_sin_le_one v]
def ch (a : Fin 4) (y : Space) := if a.val<2 then cos (th y) else sin (th y)
@[fun_prop] lemma cht (a) : Tempered (ch a) := by unfold ch; /-> ⊢ Tempered fun y => if ↑a < 2 then cos (th y) else sin (th y) -/ split_ifs <;> fun_prop
def cc (a : Fin 4) : ℝ := if a.val<2 then 0.095 else 0.3127
def dd (a : Fin 4) : ℝ := if a.val<2 then 0.434 else 0
lemma rem (a y) : 1/‖y-RR a‖ ≤ ch a y^2/‖y-RR a‖+(cc a+dd a*(1-ch a y^2)) := by
  have t : th (RR a)=if a.val<2 then 0 else π/2 := by fin_cases a <;> norm_num [th,RR] <;> ring
  have e : 1-ch a y^2=sin (th y-th (RR a))^2 := by
    rw [t,ch]; /-> ⊢ 1 - (if ↑a < 2 then cos (th y) else sin (th y)) ^ 2 = sin (th y - if ↑a < 2 then 0 else π / 2) ^ 2 -/ split_ifs <;> simp [sin_sub_pi_div_two,cos_sq']
  rw [←sub_le_iff_le_add',←sub_div,e]
  --> ⊢ sin (th y - th (RR a)) ^ 2 / ‖y - RR a‖ ≤ cc a + dd a * sin (th y - th (RR a)) ^ 2
  apply div_le_of_le_mul₀ (norm_nonneg _) (by unfold cc dd; /-> ⊢ 0 ≤ (if ↑a < 2 then 95e-3 else 0.3127) + (if ↑a < 2 then 0.434 else 0) * sin (th y - th (RR a)) ^ 2 -/ positivity)
  --> ⊢ sin (th y - th (RR a)) ^ 2 ≤ (cc a + dd a * sin (th y - th (RR a)) ^ 2) * ‖y - RR a‖
  unfold cc dd; split_ifs
  --> h✝ : ↑a < 2  ⊢ sin (th y - th (RR a)) ^ 2 ≤ (95e-3 + 0.434 * sin (th y - th (RR a)) ^ 2) * ‖y - RR a‖
  · have l := abs_sin_le_abs.trans (thl y (RR a))
    --> l : |sin (th y - th (RR a))| ≤ 0.406 * ‖y - RR a‖
    rw [←sq_abs (sin _)]
    --> ⊢ |sin (th y - th (RR a))| ^ 2 ≤ (95e-3 + 0.434 * |sin (th y - th (RR a))| ^ 2) * ‖y - RR a‖
    have := mul_le_mul_of_nonneg_left l (abs_nonneg (sin (th y-th (RR a))))
    --> this : |sin (th y - th (RR a))| * |sin (th y - th (RR a))| ≤ |sin (th y - th (RR a))| * (0.406 * ‖y - RR a‖)
    have k : 0.406*|sin (th y-th (RR a))| ≤ 0.095+0.434*|sin (th y-th (RR a))|^2 := by nlinarith [sq_nonneg (0.868*|sin (th y-th (RR a))|-0.406)]
    linarith [mul_le_mul_of_nonneg_left k (norm_nonneg (y-RR a))]
  --> h✝ : ¬↑a < 2  ⊢ sin (th y - th (RR a)) ^ 2 ≤ (0.3127 + 0 * sin (th y - th (RR a)) ^ 2) * ‖y - RR a‖
  linarith [sb (th y-th (RR a)),thl y (RR a),norm_nonneg (y-RR a)]
def ze (a : Fin 4) : ℝ := if a.val<2 then 25/4 else 25/6
lemma zep (a) : 0<ze a := by unfold ze; /-> ⊢ 0 < if ↑a < 2 then 25 / 4 else 25 / 6 -/ positivity
def ob (a y) := ch a y*hydrogenState (ze a) (0,0,0) (y-RR a)
lemma hyt (a) : Trial fun y => hydrogenState (ze a) (0,0,0) (y-RR a) := by
  have := zep a
  --> this : 0 < ze a
  simp only [hydrogenState_zero this]; /-> ⊢ Trial fun y => √(ze a ^ 3 / π) * rexp (-ze a * ‖y - RR a‖) -/ fun_prop (disch:=positivity)
lemma obt (a) : Trial (ob a) := by
  have k (g : Space → ℝ) (h : Trial g) : Trial fun y => ch a y*g y := by fun_prop
  exact k _ (hyt a)
lemma obn (a) : ∫ y, ob a y^2 ≤ 1 := by
  have m : (0,0,0) ∈ hydrogenShells 1 := by simp [hydrogenShells]
  have h := hydrogenState_orthonormal (zep a) m m
  --> h : ∫ (x : Space), hydrogenState (ze a) (0, 0, 0) x * hydrogenState (ze a) (0, 0, 0) x = if (0, 0, 0) = (0, 0, 0) then 1 else 0
  rw [if_pos rfl,←integral_sub_right_eq_self _ (RR a)] at h
  --> h : ∫ (x : Space), hydrogenState (ze a) (0, 0, 0) (x - RR a) * hydrogenState (ze a) (0, 0, 0) (x - RR a) ∂volume = 1
  simp only [←sq] at h
  --> h : ∫ (x : Space), hydrogenState (ze a) (0, 0, 0) (x - RR a) ^ 2 ∂volume = 1
  have k (g : Space → ℝ) (h : Trial g) : Integrable fun y => g y^2 := by fun_prop
  refine (integral_mono (k _ (obt a)) (k _ (hyt a)) fun y => ?_).trans h.le
  --> y : Space  ⊢ ob a y ^ 2 ≤ hydrogenState (ze a) (0, 0, 0) (y - RR a) ^ 2
  simp only [ob,mul_pow]
  --> ⊢ ch a y ^ 2 * hydrogenState (ze a) (0, 0, 0) (y - RR a) ^ 2 ≤ hydrogenState (ze a) (0, 0, 0) (y - RR a) ^ 2
  apply mul_le_of_le_one_left (sq_nonneg _)
  --> ⊢ ch a y ^ 2 ≤ 1
  unfold ch; split_ifs; /-> h✝ : ↑a < 2  ⊢ cos (th y) ^ 2 ≤ 1 -/ exacts [cos_sq_le_one _,sin_sq_le_one _]
def vv (y : Space) := -(5*(1/‖y-RR 0‖)+1/‖y-RR 1‖+2*(1/‖y-RR 2‖)+2*(1/‖y-RR 3‖))
def ww (a : Fin 4) : ℝ := (if a.val=0 then 5/6 else if a.val=1 then 1/6 else 1/2)*(3/8*ze a^2)
lemma oneb (u) (h : Test u) : -6.862*∫ y, u y^2 ≤ form₁ (fun y => 25/24*vv y) u u+∑ a, ww a*(∫ y, ob a y*u y)^2 := by
  have T := h.trial
  --> T : Trial u
  have A (a) : ze a*(∫ y, 1/‖y-RR a‖*u y^2) ≤ (∫ y, gradSq (fun y => ch a y*u y) y)/2+(ze a^2/8+cc a*ze a)*(∫ y, u y^2)+3/8*ze a^2*(∫ y, ob a y*u y)^2 - (ze a^2/8-dd a*ze a)*((∫ y, u y^2)-∫ y, (ch a y*u y)^2) := by
    have t : Trial fun y => ch a y*u y := by fun_prop
    have H := t.le_form₁ (v:=fun y => -ze a/‖y-RR a‖) (s:=range 1) (u:=fun _ y => hydrogenState (ze a) (0,0,0) (y-RR a)) (c:=fun _ => 3/8*ze a^2) (e:= -ze a^2/8) (by fun_prop) (fun _ _ => (show ∀ g : Space → ℝ, Trial g → Weight g from fun g h => by fun_prop) _ (hyt a)) (fun f hf => by
      --> f : Space → ℝ;  hf : Test f
      --> ⊢ (-ze a ^ 2 / 8 * ∫ (x : Space), f x ^ 2) - ∑ a_1 ∈ range 1, 3 / 8 * ze a ^ 2 * (∫ (x : Space), hydrogenState (ze a) (0, 0, 0) (x - RR a) * f x) ^ 2 ≤ form₁ (fun y => -ze a / ‖y - RR a‖) f f
      have := hydrogen_shells (zep a) (RR a) 1 hf
      --> this : (bohrLevel (ze a) 1 * ∫ (x : Space), f x ^ 2) - ∑ q ∈ hydrogenShells 1, (bohrLevel (ze a) 1 - bohrLevel (ze a) (q.2.2 + q.1)) * (∫ (x : Space), hydrogenState (ze a) q (x - RR a) * f x) ^ 2 ≤ form₁ (fun x => -ze a / ‖x - RR a‖) f f
      norm_num [sum_hydrogenShells,bohrLevel] at this ⊢
      --> this : -(ze a / 2) ^ 2 / 2 * ∫ (x : Space), f x ^ 2 ≤ … + (-(ze a / 2) ^ 2 / 2 - -ze a ^ 2 / 2) * (∫ (x : Space), hydrogenState (ze a) (0, 0, 0) (x - RR a) * f x) ^ 2
      --> ⊢ -ze a ^ 2 / 8 * ∫ (x : Space), f x ^ 2 ≤ … + 3 / 8 * ze a ^ 2 * (∫ (x : Space), hydrogenState (ze a) (0, 0, 0) (x - RR a) * f x) ^ 2
      linarith)
    --> H : (-ze a ^ 2 / 8 * ∫ (x : Space), (ch a x * u x) ^ 2) - ∑ a_1 ∈ range 1, 3 / 8 * ze a ^ 2 * (∫ (x : Space), hydrogenState (ze a) (0, 0, 0) (x - RR a) * (ch a x * u x)) ^ 2 ≤ form₁ (fun y => -ze a / ‖y - RR a‖) (fun y => ch a y * u y) fun y => ch a y * u y
    rw [form₁_self (by fun_prop) t,sum_range_one] at H
    --> H : … - … ≤ (∫ (x : Space), gradSq (fun y => ch a y * u y) x) / 2 + ∫ (x : Space), -ze a / ‖x - RR a‖ * (ch a x * u x) ^ 2
    have e : ∫ y, hydrogenState (ze a) (0,0,0) (y-RR a)*(ch a y*u y) = ∫ y, ob a y*u y := by congr 1; ext y; unfold ob; /-> y : Space  ⊢ … = ch a y * hydrogenState (ze a) (0, 0, 0) (y - RR a) * u y -/ ring
    have r : ∫ y, (ze a*(1/‖y-RR a‖*u y^2)+ -ze a/‖y-RR a‖*(ch a y*u y)^2) ≤ ∫ y, (((cc a+dd a)*ze a)*u y^2-(dd a*ze a)*(ch a y*u y)^2) := integral_mono (by fun_prop) (by fun_prop) fun y => by
      --> y : Space
      --> ⊢ ze a * (1 / ‖y - RR a‖ * u y ^ 2) + -ze a / ‖y - RR a‖ * (ch a y * u y) ^ 2 ≤ (cc a + dd a) * ze a * u y ^ 2 - dd a * ze a * (ch a y * u y) ^ 2
      have := zep a
      --> this : 0 < ze a
      linear_combination (ze a*u y^2)*rem a y
    rw [integral_add (by fun_prop) (by fun_prop),integral_const_mul,integral_sub (by fun_prop) (by fun_prop),integral_const_mul,integral_const_mul] at r
    --> r : (ze a * ∫ (a_1 : Space), 1 / ‖a_1 - RR a‖ * u a_1 ^ 2) + ∫ (a_1 : Space), -ze a / ‖a_1 - RR a‖ * (ch a a_1 * u a_1) ^ 2 ≤ ((cc a + dd a) * ze a * ∫ (a : Space), u a ^ 2) - dd a * ze a * ∫ (a_1 : Space), (ch a a_1 * u a_1) ^ 2
    rw [e] at H; /-> H : … - 3 / 8 * ze a ^ 2 * (∫ (y : Space), ob a y * u y) ^ 2 ≤ … -/ linarith
  have c0 : ch 0=fun y => cos (th y) := rfl
  have c2 : ch 2=fun y => sin (th y) := rfl
  have G (y) : gradSq (ch 0) y+gradSq (ch 2) y=(π/17.729114)^2*5.236765 := by
    have d : DifferentiableAt ℝ th y := by unfold th; /-> ⊢ DifferentiableAt ℝ (fun y => π / 17.729114 * (2.229 * (y.ofLp 1 + 1.495) - 0.518 * (y.ofLp 0 - 0.412))) y -/ fun_prop
    simp only [c0,c2,gradSq,pd_comp (hasDerivAt_cos _) d,pd_comp (hasDerivAt_sin _) d,mul_pow,neg_sq,cos_sq']
    --> ⊢ ∑ x, sin (th y) ^ 2 * pd (unit x) th y ^ 2 + ∑ x, (1 - sin (th y) ^ 2) * pd (unit x) th y ^ 2 = (π / 17.729114) ^ 2 * 5.236765
    generalize sin (th y)=s
    --> s : ℝ
    --> ⊢ ∑ x, s ^ 2 * pd (unit x) th y ^ 2 + ∑ x, (1 - s ^ 2) * pd (unit x) th y ^ 2 = (π / 17.729114) ^ 2 * 5.236765
    unfold th
    --> ⊢ ∑ x, s ^ 2 * pd (unit x) (fun y => π / 17.729114 * (2.229 * (y.ofLp 1 + 1.495) - 0.518 * (y.ofLp 0 - 0.412))) y ^ 2 + ∑ x, (1 - s ^ 2) * pd (unit x) (fun y => π / 17.729114 * (2.229 * (y.ofLp 1 + 1.495) - 0.518 * (y.ofLp 0 - 0.412))) y ^ 2 = (π / 17.729114) ^ 2 * 5.236765
    simp (disch:=fun_prop) only [pd_const_mul,pd_sub,pd_add,pd_const,pd_coord]
    --> ⊢ ∑ x, s ^ 2 * (π / 17.729114 * (2.229 * ((if 1 = x then 1 else 0) + 0) - 0.518 * ((if 0 = x then 1 else 0) - 0))) ^ 2 + ∑ x, (1 - s ^ 2) * (π / 17.729114 * (2.229 * ((if 1 = x then 1 else 0) + 0) - 0.518 * ((if 0 = x then 1 else 0) - 0))) ^ 2 = (π / 17.729114) ^ 2 * 5.236765
    simp [Fin.sum_univ_three]; /-> ⊢ s ^ 2 * (π / 17.729114 * 0.518) ^ 2 + s ^ 2 * (π / 17.729114 * 2.229) ^ 2 + ((1 - s ^ 2) * (π / 17.729114 * 0.518) ^ 2 + (1 - s ^ 2) * (π / 17.729114 * 2.229) ^ 2) = (π / 17.729114) ^ 2 * 5.236765 -/ ring
  have I := ims_form₁ (V:=fun _ => 0) (by fun_prop) {0,2} (fun a _ => cht a) (fun y => by simp [sum_pair (show (0:Fin 4)≠2 by decide),c0,c2]) T
  --> I : (∑ a ∈ {0, 2}, form₁ (fun x => 0) (fun x => ch a x * u x) fun x => ch a x * u x) = form₁ (fun x => 0 + ∑ a ∈ {0, 2}, gradSq (ch a) x / 2) u u
  simp only [sum_pair (show (0:Fin 4)≠2 by decide),←add_div,G] at I
  --> I : ((form₁ (fun x => 0) (fun x => ch 0 x * u x) fun x => ch 0 x * u x) + form₁ (fun x => 0) (fun x => ch 2 x * u x) fun x => ch 2 x * u x) = form₁ (fun x => 0 + (π / 17.729114) ^ 2 * 5.236765 / 2) u u
  simp (disch:=fun_prop) only [form₁_self,integral_const_mul] at I
  --> I : ((∫ (x : Space), gradSq (fun x => ch 0 x * u x) x) / 2 + 0 * ∫ (a : Space), (ch 0 a * u a) ^ 2) + ((∫ (x : Space), gradSq (fun x => ch 2 x * u x) x) / 2 + 0 * ∫ (a : Space), (ch 2 a * u a) ^ 2) = (∫ (x : Space), gradSq u x) / 2 + (0 + (π / 17.729114) ^ 2 * 5.236765 / 2) * ∫ (a : Space), u a ^ 2
  have N : (∫ y, (ch 0 y*u y)^2)+(∫ y, (ch 2 y*u y)^2)=∫ y, u y^2 := by
    rw [←integral_add (by fun_prop) (by fun_prop)]; /-> ⊢ ∫ (a : Space), (ch 0 a * u a) ^ 2 + (ch 2 a * u a) ^ 2 = ∫ (y : Space), u y ^ 2 -/ simp [c0,c2,mul_pow,←add_mul]
  have p : 0≤∫ y, u y^2 := by positivity
  have q : 0≤∫ y, (ch 2 y*u y)^2 := by positivity
  have P := mul_le_mul_of_nonneg_right (show π^2≤9.87 by nlinarith [pi_pos,pi_lt_d4]) p
  --> P : π ^ 2 * ∫ (y : Space), u y ^ 2 ≤ 9.87 * ∫ (y : Space), u y ^ 2
  rw [form₁_self (by unfold vv; fun_prop) T]
  --> ⊢ -6.862 * ∫ (y : Space), u y ^ 2 ≤ ((∫ (x : Space), gradSq u x) / 2 + ∫ (x : Space), 25 / 24 * vv x * u x ^ 2) + …
  simp only [vv,mul_assoc,neg_mul,add_mul,integral_const_mul,integral_neg]
  --> ⊢ -(6.862 * ∫ (y : Space), u y ^ 2) ≤ ((∫ (x : Space), gradSq u x) / 2 + 25 / 24 * -∫ (a : Space), 5 * (1 / ‖a - RR 0‖ * u a ^ 2) + 1 / ‖a - RR 1‖ * u a ^ 2 + 2 * (1 / ‖a - RR 2‖ * u a ^ 2) + 2 * (1 / ‖a - RR 3‖ * u a ^ 2)) + …
  simp (disch:=fun_prop) only [integral_add,integral_const_mul]
  --> ⊢ -(6.862 * ∫ (y : Space), u y ^ 2) ≤ (∫ (x : Space), gradSq u x) / 2 + 25 / 24 * -((((5 * ∫ (a : Space), 1 / ‖a - RR 0‖ * u a ^ 2) + ∫ (a : Space), 1 / ‖a - RR 1‖ * u a ^ 2) + 2 * ∫ (a : Space), 1 / ‖a - RR 2‖ * u a ^ 2) + 2 * ∫ (a : Space), 1 / ‖a - RR 3‖ * u a ^ 2) + …
  have a:=A 0; have b:=A 1; have c:=A 2; have d:=A 3
  --> a : ze 0 * ∫ (y : Space), 1 / ‖y - RR 0‖ * u y ^ 2 ≤ ((∫ (y : Space), gradSq (fun y => ch 0 y * u y) y) / 2 + (ze 0 ^ 2 / 8 + cc 0 * ze 0) * ∫ (y : Space), u y ^ 2) + 3 / 8 * ze 0 ^ 2 * (∫ (y : Space), ob 0 y * u y) ^ 2 - (ze 0 ^ 2 / 8 - dd 0 * ze 0) * ((∫ (y : Space), u y ^ 2) - ∫ (y : Space), (ch 0 y * u y) ^ 2)
  --> b : ze 1 * ∫ (y : Space), 1 / ‖y - RR 1‖ * u y ^ 2 ≤ ((∫ (y : Space), gradSq (fun y => ch 1 y * u y) y) / 2 + (ze 1 ^ 2 / 8 + cc 1 * ze 1) * ∫ (y : Space), u y ^ 2) + 3 / 8 * ze 1 ^ 2 * (∫ (y : Space), ob 1 y * u y) ^ 2 - (ze 1 ^ 2 / 8 - dd 1 * ze 1) * ((∫ (y : Space), u y ^ 2) - ∫ (y : Space), (ch 1 y * u y) ^ 2)
  --> c : ze 2 * ∫ (y : Space), 1 / ‖y - RR 2‖ * u y ^ 2 ≤ ((∫ (y : Space), gradSq (fun y => ch 2 y * u y) y) / 2 + (ze 2 ^ 2 / 8 + cc 2 * ze 2) * ∫ (y : Space), u y ^ 2) + 3 / 8 * ze 2 ^ 2 * (∫ (y : Space), ob 2 y * u y) ^ 2 - (ze 2 ^ 2 / 8 - dd 2 * ze 2) * ((∫ (y : Space), u y ^ 2) - ∫ (y : Space), (ch 2 y * u y) ^ 2)
  --> d : ze 3 * ∫ (y : Space), 1 / ‖y - RR 3‖ * u y ^ 2 ≤ ((∫ (y : Space), gradSq (fun y => ch 3 y * u y) y) / 2 + (ze 3 ^ 2 / 8 + cc 3 * ze 3) * ∫ (y : Space), u y ^ 2) + 3 / 8 * ze 3 ^ 2 * (∫ (y : Space), ob 3 y * u y) ^ 2 - (ze 3 ^ 2 / 8 - dd 3 * ze 3) * ((∫ (y : Space), u y ^ 2) - ∫ (y : Space), (ch 3 y * u y) ^ 2)
  rw [show ch 1=ch 0 from rfl] at b
  --> b : … ≤ ((∫ (y : Space), gradSq (fun y => ch 0 y * u y) y) / 2 + …) + … - (ze 1 ^ 2 / 8 - dd 1 * ze 1) * ((∫ (y : Space), u y ^ 2) - ∫ (y : Space), (ch 0 y * u y) ^ 2)
  rw [show ch 3=ch 2 from rfl] at d
  --> d : … ≤ ((∫ (y : Space), gradSq (fun y => ch 2 y * u y) y) / 2 + …) + … - (ze 3 ^ 2 / 8 - dd 3 * ze 3) * ((∫ (y : Space), u y ^ 2) - ∫ (y : Space), (ch 2 y * u y) ^ 2)
  norm_num [Fin.sum_univ_four,ww,ze,cc,dd,-Fin.val_eq_zero_iff] at a b c d ⊢
  --> a : 25 / 4 * ∫ (y : Space), ‖y - RR 0‖⁻¹ * u y ^ 2 ≤ (… + 701 / 128 * ∫ (y : Space), u y ^ 2) + 1875 / 128 * (∫ (y : Space), ob 0 y * u y) ^ 2 - 1389 / 640 * …
  --> b : 25 / 4 * ∫ (y : Space), ‖y - RR 1‖⁻¹ * u y ^ 2 ≤ (… + 701 / 128 * ∫ (y : Space), u y ^ 2) + 1875 / 128 * (∫ (y : Space), ob 1 y * u y) ^ 2 - 1389 / 640 * …
  --> c : 25 / 6 * ∫ (y : Space), ‖y - RR 2‖⁻¹ * u y ^ 2 ≤ (… + 12503 / 3600 * ∫ (y : Space), u y ^ 2) + 625 / 96 * (∫ (y : Space), ob 2 y * u y) ^ 2 - 625 / 288 * …
  --> d : 25 / 6 * ∫ (y : Space), ‖y - RR 3‖⁻¹ * u y ^ 2 ≤ (… + 12503 / 3600 * ∫ (y : Space), u y ^ 2) + 625 / 96 * (∫ (y : Space), ob 3 y * u y) ^ 2 - 625 / 288 * …
  --> ⊢ (long)
  norm_num only [div_pow] at I P
  --> I : … = (∫ (x : Space), gradSq u x) / 2 + (0 + π ^ 2 / (78580370806249 / 250000000000) * (1047353 / 200000) / 2) * ∫ (a : Space), u a ^ 2
  --> P : π ^ 2 * ∫ (y : Space), u y ^ 2 ≤ 987 / 100 * ∫ (y : Space), u y ^ 2  ⊢ (long)
  linarith
lemma vve (y) : vv y= -(nuclei.map fun n => n.1/‖y-n.2‖).sum := by simp [vv,nuclei,RR]; /-> ⊢ -(2 * ‖y - !₂[-61e-3, 2.372, -2.634]‖⁻¹) + (-(2 * ‖y - !₂[-61e-3, 2.372, 2.634]‖⁻¹) + (-‖y - !₂[-1.817, -2.013, 0]‖⁻¹ + -(5 * ‖y - !₂[0.412, -1.495, 0]‖⁻¹))) = -(2 / ‖y - !₂[-61e-3, 2.372, -2.634]‖) + -(2 / ‖y - !₂[-61e-3, 2.372, 2.634]‖) + -‖y - !₂[-1.817, -2.013, 0]‖⁻¹ + -(5 / ‖y - !₂[0.412, -1.495, 0]‖) -/ ring
lemma low {up} (hu : up≤9) {f : Config 9 → ℝ} (h : Test f) (p : Pauli up f) (r : ℝ) (hr : ∀ᵐ x, f x≠0 → r ≤ ∑ i, ∑ j ∈ Iio i, 1/‖x i-x j‖) : (nuclearRepulsion nuclei+r-99.92)*(∫ x, f x^2)+0.02*∑ i, ∫ x, gradSqOf i f x ≤ (molecule 9 up nuclei).energy f := by
  have T := h.trial
  --> T : Trial f
  have wp (a) : 0≤ww a := by unfold ww; /-> ⊢ 0 ≤ (if ↑a = 0 then 5 / 6 else if ↑a = 1 then 1 / 6 else 1 / 2) * (3 / 8 * ze a ^ 2) -/ positivity
  have F (s) := filling_squares s hu p h (by unfold vv; fun_prop) (fun a _ => (obt a).rapid) (fun a _ => wp a) oneb
  --> F : ∀ (s : ℕ), (↑(spinCount 9 up s) * -6.862 - ∑ a, ww a * ∫ (y : Space), ob a y ^ 2) * ∫ (x : Config 9), f x ^ 2 ≤ ∑ i with spin up i = s, ((∫ (x : Config 9), gradSqOf i f x) / 2 + ∫ (x : Config 9), 25 / 24 * vv (x i) * f x ^ 2)
  have A := add_spins (F 0) (F 1)
  --> A : ((↑(spinCount 9 up 0) * -6.862 - ∑ a, ww a * ∫ (y : Space), ob a y ^ 2) * ∫ (x : Config 9), f x ^ 2) + (↑(spinCount 9 up 1) * -6.862 - ∑ a, ww a * ∫ (y : Space), ob a y ^ 2) * ∫ (x : Config 9), f x ^ 2 ≤ ∑ i, ((∫ (x : Config 9), gradSqOf i f x) / 2 + ∫ (x : Config 9), 25 / 24 * vv (x i) * f x ^ 2)
  have B : ∑ a, ww a*∫ y, ob a y^2 ≤ 21.16 := (sum_le_sum fun a _ => mul_le_of_le_one_right (wp a) (obn a)).trans (by norm_num [Fin.sum_univ_four,ww,ze,cc,dd,-Fin.val_eq_zero_iff])
  have n : 0≤∫ x, f x^2 := by positivity
  have W := (regular_molecule 9 up nuclei).weight
  --> W : Weight (molecule 9 up nuclei).potential
  have C : ∫ x, (∑ i, vv (x i)*f x^2+(nuclearRepulsion nuclei+r)*f x^2) ≤ ∫ x, (molecule 9 up nuclei).potential x*f x^2 := integral_mono_ae (by unfold vv; fun_prop) (by fun_prop) <| hr.mono fun x hx => by
    --> x : Config 9;  hx : f x ≠ 0 → r ≤ ∑ i, ∑ j < i, 1 / ‖x i - x j‖
    --> ⊢ (fun x => ∑ i, vv (x i) * f x ^ 2 + (nuclearRepulsion nuclei + r) * f x ^ 2) x ≤ (fun x => (molecule 9 up nuclei).potential x * f x ^ 2) x
    by_cases z : f x=0
    --> z : f x = 0
    · simp [z]
    --> z : ¬f x = 0
    simp only [←sum_mul,←add_mul,molecule,coulomb,vve]
    --> ⊢ (∑ i, -(List.map (fun n => n.1 / ‖x i - n.2‖) nuclei).sum + (nuclearRepulsion nuclei + r)) * f x ^ 2 ≤ (∑ i, (∑ j < i, 1 / ‖x i - x j‖ - (List.map (fun n => n.1 / ‖x i - n.2‖) nuclei).sum) + nuclearRepulsion nuclei) * f x ^ 2
    refine mul_le_mul_of_nonneg_right ?_ (sq_nonneg _)
    --> ⊢ … + (nuclearRepulsion nuclei + r) ≤ … + nuclearRepulsion nuclei
    rw [sum_sub_distrib,sum_neg_distrib]; /-> ⊢ -∑ x_1, (List.map (fun n => n.1 / ‖x x_1 - n.2‖) nuclei).sum + (nuclearRepulsion nuclei + r) ≤ ∑ x_1, ∑ j < x_1, 1 / ‖x x_1 - x j‖ - ∑ x_1, (List.map (fun n => n.1 / ‖x x_1 - n.2‖) nuclei).sum + nuclearRepulsion nuclei -/ linarith [hx z]
  rw [integral_add (by unfold vv; fun_prop) (by fun_prop),integral_finsetSum _ (by intros; unfold vv; fun_prop),integral_const_mul] at C
  --> C : (∑ i, ∫ (a : Config 9), vv (a i) * f a ^ 2) + (nuclearRepulsion nuclei + r) * ∫ (a : Config 9), f a ^ 2 ≤ …
  rw [energy_eq W T]
  --> ⊢ … ≤ ∑ i, (∫ (x : Config 9), gradSqOf i f x) / (2 * (molecule 9 up nuclei).mass i) + ∫ (x : Fin 9 → Space), (molecule 9 up nuclei).potential x * f x ^ 2
  simp only [show ∀ i, (molecule 9 up nuclei).mass i=1 from fun _ => rfl,←sum_div]
  --> ⊢ … ≤ (∑ i, ∫ (x : Config 9), gradSqOf i f x) / (2 * 1) + …
  simp only [mul_assoc,integral_const_mul,sum_add_distrib,←mul_sum,←sum_div,spinCount,if_true,one_ne_zero,if_false,Nat.cast_sub hu,Nat.cast_ofNat] at A
  --> A : ((↑up * -6.862 - …) * ∫ (x : Config 9), f x ^ 2) + ((9 - ↑up) * -6.862 - …) * ∫ (x : Config 9), f x ^ 2 ≤ (∑ i, ∫ (x : Config 9), gradSqOf i f x) / 2 + 25 / 24 * ∑ i, ∫ (a : Config 9), vv (a i) * f a ^ 2
  linarith [mul_le_mul_of_nonneg_right B n]
end
end

-- Module Up
def Up.Facts : Prop :=
  (∀ «p» : ℕ, «p» < (18 : ℕ) → ((0 : ℝ) < (Numerics.«al» «p»))) ∧
  (∀ «i» : ℕ, «i» < (5 : ℕ) → ((0 : ℝ) < (Numerics.«gw» (0 : ℕ) «i» «i»))) ∧
  (∀ «i» : ℕ, «i» < (4 : ℕ) → ((0 : ℝ) < (Numerics.«gw» (1 : ℕ) «i» «i»))) ∧
  ((Numerics.«ee» + ((113 : ℝ) * Numerics.«ew»)) < (-(30.175 : ℝ))) ∧
  ((7 : ℝ) < Numerics.«nr») ∧
  (Numerics.«nr» < (8 : ℝ)) ∧
  ((-(113.579 : ℝ)) < ((-(0.32 : ℝ)) * (Real.log ((10 : ℝ) * Numerics.«zb»)))) ∧
  True
section
open QM Finset Real
noncomputable section
def w1 (y : Space) := ∑ k, (y k/LL k)^14
def WW (x : Config 9) := ∑ i, w1 (x i)
@[fun_prop] lemma Wt : Tempered WW := by unfold WW w1; /-> ⊢ Tempered fun x => ∑ i, ∑ k, ((x i).ofLp k / LL k) ^ 14 -/ fun_prop
lemma Wp (x) : 0≤WW x := by unfold WW w1; /-> ⊢ 0 ≤ ∑ i, ∑ k, ((x i).ofLp k / LL k) ^ 14 -/ positivity
lemma Wl (x : Config 9) (i k) : (x i k/LL k)^14≤WW x :=
 (single_le_sum (f:=fun k => (x i k/LL k)^14) (fun _ _ => by positivity) (mem_univ k)).trans (single_le_sum (f:=fun i => w1 (x i)) (fun _ _ => by unfold w1; positivity) (mem_univ i))
lemma Ws {x} (h : 1.6*WW x<π/2) (i k) : |x i k/LL k|<1 := by
  apply (pow_lt_one_iff_of_nonneg (abs_nonneg _) (show 14≠0 by simp)).1
  --> ⊢ |(x i).ofLp k / LL k| ^ 14 < 1
  rw [Even.pow_abs (by decide)]; /-> ⊢ ((x i).ofLp k / LL k) ^ 14 < 1 -/ linarith [Wl x i k,pi_lt_d2]
def an (x) := min (1.6*WW x) (π/2)
@[fun_prop] lemma ant : Tempered an := by unfold an; /-> ⊢ Tempered fun x => min (1.6 * WW x) (π / 2) -/ fun_prop
lemma ang (x i k) : pd (unitOf i k) an x^2≤26*(x i k/LL k)^14 := by
  by_cases h : 1.6*WW x<π/2
  --> h : 1.6 * WW x < π / 2
  · have c : Continuous fun x => 1.6*WW x := by unfold WW w1; /-> ⊢ Continuous fun x => 1.6 * ∑ i, ∑ k, ((x i).ofLp k / LL k) ^ 14 -/ fun_prop
    have e : an =ᶠ[nhds x] fun x => 1.6*WW x := (c.continuousAt.eventually_lt continuousAt_const h).mono fun _ h => min_eq_left h.le
    have d : pd (unitOf i k) an x=22.4/LL k*(x i k/LL k)^13 := by
      rw [pd,e.fderiv_eq,←pd]; unfold WW w1
      --> ⊢ pd (unitOf i k) (fun x => 1.6 * ∑ i, ∑ k, ((x i).ofLp k / LL k) ^ 14) x = …
      simp (disch:=fun_prop) only [pd_const_mul,pd_sum,pd_pow,pd_div_const,pd_coordOf]
      --> ⊢ 1.6 * ∑ x_1, ∑ x_2, ↑14 * ((x x_1).ofLp x_2 / LL x_2) ^ (14 - 1) * ((if x_1 = i ∧ x_2 = k then 1 else 0) / LL x_2) = …
      simp [ite_and,ite_div]; /-> ⊢ 1.6 * (14 * ((x i).ofLp k / LL k) ^ 13 * (LL k)⁻¹) = 22.4 / LL k * ((x i).ofLp k / LL k) ^ 13 -/ ring
    have l : (x i k/LL k)^12≤1 := by rw [←Even.pow_abs (by decide)]; /-> ⊢ |(x i).ofLp k / LL k| ^ 12 ≤ 1 -/ exact pow_le_one₀ (abs_nonneg _) (Ws h i k).le
    have := LLp k
    --> this : 4.4 ≤ LL k
    calc _ = (22.4/LL k)^2*(x i k/LL k)^12*(x i k/LL k)^14 := by rw [d]; /-> ⊢ (22.4 / LL k * ((x i).ofLp k / LL k) ^ 13) ^ 2 = … -/ ring
      _ ≤ _ := mul_le_mul_of_nonneg_right ((mul_le_of_le_one_right (sq_nonneg _) l).trans (le_trans (b:=(22.4/4.4)^2) (by gcongr) (by norm_num))) (by positivity)
  --> h : ¬1.6 * WW x < π / 2
  · have : IsLocalMax an x := .of_forall fun y => (min_le_right _ _).trans (le_min (not_lt.1 h) le_rfl)
    rw [pd,this.fderiv_eq_zero]; simp; /-> ⊢ 0 ≤ ((x i).ofLp k / LL k) ^ 14 -/ positivity
lemma cut {E : ℝ} {f : Config 9 → ℝ} (t : Trial f) (p : Pauli 5 f) (n : ∫ x, f x^2=1) (e : E≤nuclearRepulsion nuclei-29.92) (H : AtLeast ((molecule 9 5 nuclei).confine region) E) : E≤(molecule 9 5 nuclei).energy f+113*∫ x, WW x*f x^2 := by
  have W := (regular_molecule 9 5 nuclei).weight
  --> W : Weight (molecule 9 5 nuclei).potential
  have P (g : ℝ → ℝ) : Pauli 5 fun x => g (an x)*f x := fun i j a b x => by
    --> g : ℝ → ℝ;  i j : Fin 9;  a : i ≠ j;  b : ↑i < 5 ↔ ↑j < 5;  x : Fin 9 → Space
    --> ⊢ (fun x => g (an x) * f x) (x ∘ ⇑(Equiv.swap i j)) = -(fun x => g (an x) * f x) x
    have : WW (x ∘ Equiv.swap i j)=WW x := Equiv.sum_comp (Equiv.swap i j) fun i => w1 (x i)
    simp only [an,this,p i j a b x,mul_neg]
  have A := H.admits W (admits_confined (region:=region) (by fun_prop) (P cos) fun x h i => (reg _).2 fun k => by
    --> x : Config 9;  h : cos (an x) * f x ≠ 0;  i : Fin 9;  k : Fin 3  ⊢ |(x i).ofLp k| < LL k
    have l : 1.6*WW x<π/2 := by
      by_contra c; apply h; /-> c : ¬1.6 * WW x < π / 2  ⊢ cos (an x) * f x = 0 -/ simp only [an,min_eq_right (not_lt.1 c),cos_pi_div_two,zero_mul]
    have q : 0<LL k := by linarith [LLp k]
    simpa [abs_div,abs_of_pos q,div_lt_one q] using Ws l i k)
  --> A : E * ∫ (x : Config 9), (cos (an x) * f x) ^ 2 ≤ ((molecule 9 5 nuclei).confine region).energy fun x => cos (an x) * f x
  change _ ≤ (molecule 9 5 nuclei).energy _ at A
  --> A : E * ∫ (x : Config 9), (cos (an x) * f x) ^ 2 ≤ (molecule 9 5 nuclei).energy fun x => cos (an x) * f x
  have L : AtLeast (molecule 9 5 nuclei) (E-70) := fun g h p => by
    --> g : (Fin 9 → Space) → ℝ;  h : Test g;  p : (molecule 9 5 nuclei).Allowed g
    --> ⊢ (E - 70) * ∫ (x : Fin 9 → Space), g x ^ 2 ≤ (molecule 9 5 nuclei).energy g
    have a := low (by norm_num) h p 0 (.of_forall fun _ _ => by positivity)
    --> a : ((nuclearRepulsion nuclei + 0 - 99.92) * ∫ (x : Config 9), g x ^ 2) + 2e-2 * ∑ i, ∫ (x : Config 9), gradSqOf i g x ≤ (molecule 9 5 nuclei).energy g
    have : 0≤∑ i, ∫ x, gradSqOf i g x := by unfold gradSqOf; /-> ⊢ 0 ≤ ∑ i, ∫ (x : Config 9), ∑ k, pd (unitOf i k) g x ^ 2 -/ positivity
    have : 0≤∫ x, g x^2 := by positivity
    nlinarith
  have B := L.admits W ((smoothable_pauli 5).admits (by fun_prop) (P sin))
  --> B : (E - 70) * ∫ (x : Config 9), (sin (an x) * f x) ^ 2 ≤ (molecule 9 5 nuclei).energy fun x => sin (an x) * f x
  have I := ims_energy W univ (χ:=![fun x => cos (an x),fun x => sin (an x)]) (by intro a _; fin_cases a <;> simp <;> fun_prop) (by simp) t
  --> I : (∑ a, (molecule 9 5 nuclei).energy fun x => ![fun x => cos (an x), fun x => sin (an x)] a x * f x) = ((molecule 9 5 nuclei).perturb fun x => ∑ a, kinetic (molecule 9 5 nuclei).mass (![fun x => cos (an x), fun x => sin (an x)] a) x).energy f
  simp only [Fin.sum_univ_two,Matrix.cons_val_zero,Matrix.cons_val_one,kinetic_eq,gradSqOf,show ∀ i, (molecule 9 5 nuclei).mass i=1 from fun _ => rfl] at I
  --> I : (((molecule 9 5 nuclei).energy fun x => cos (an x) * f x) + (molecule 9 5 nuclei).energy fun x => sin (an x) * f x) = ((molecule 9 5 nuclei).perturb fun x => ∑ i, (∑ k, pd (unitOf i k) (fun x => cos (an x)) x ^ 2) / (2 * 1) + ∑ i, (∑ k, pd (unitOf i k) (fun x => sin (an x)) x ^ 2) / (2 * 1)).energy f
  rw [energy_perturb W (by fun_prop) t] at I
  --> I : … = (molecule 9 5 nuclei).energy f + mean (fun x => …) f
  generalize hm : mean _ f = m at I
  --> m : ℝ
  --> hm : mean (fun x => ∑ i, (∑ k, pd (unitOf i k) (fun x => cos (an x)) x ^ 2) / (2 * 1) + ∑ i, (∑ k, pd (unitOf i k) (fun x => sin (an x)) x ^ 2) / (2 * 1)) f = m
  --> I : … = (molecule 9 5 nuclei).energy f + m
  have M : m≤13*∫ x, WW x*f x^2 := by
    rw [←hm,mean,←integral_const_mul]
    --> ⊢ ∫ (x : Fin 9 → Space), (∑ i, (∑ k, pd (unitOf i k) (fun x => cos (an x)) x ^ 2) / (2 * 1) + ∑ i, (∑ k, pd (unitOf i k) (fun x => sin (an x)) x ^ 2) / (2 * 1)) * f x ^ 2 ≤ ∫ (a : Config 9), 13 * (WW a * f a ^ 2)
    refine integral_mono_ae (by fun_prop) (by fun_prop) (ant.ae_differentiableAt.mono fun x d => ?_)
    --> x : Config 9;  d : DifferentiableAt ℝ an x  ⊢ (fun x => …) x ≤ (fun a => 13 * (WW a * f a ^ 2)) x
    simp only [←mul_assoc]
    --> ⊢ … ≤ 13 * WW x * f x ^ 2
    refine mul_le_mul_of_nonneg_right ?_ (sq_nonneg _)
    --> ⊢ … + … ≤ 13 * WW x
    simp only [WW,w1,sum_div,mul_sum,←sum_add_distrib,pd_comp (hasDerivAt_cos _) d,pd_comp (hasDerivAt_sin _) d,mul_pow,neg_sq,cos_sq']
    --> ⊢ ∑ x_1, ∑ x_2, (sin (an x) ^ 2 * pd (unitOf x_1 x_2) an x ^ 2 / (2 * 1) + (1 - sin (an x) ^ 2) * pd (unitOf x_1 x_2) an x ^ 2 / (2 * 1)) ≤ ∑ x_1, ∑ i, 13 * ((x x_1).ofLp i / LL i) ^ 14
    exact sum_le_sum fun i _ => sum_le_sum fun k _ => by linarith [ang x i k]
  have N : (∫ x, (cos (an x)*f x)^2)+(∫ x, (sin (an x)*f x)^2)=1 := by
    rw [←integral_add (by fun_prop) (by fun_prop)]; /-> ⊢ ∫ (a : Config 9), (cos (an a) * f a) ^ 2 + (sin (an a) * f a) ^ 2 = 1 -/ simp [mul_pow,←add_mul,n]
  have S : ∫ x, (sin (an x)*f x)^2 ≤ ∫ x, 10/7*(WW x*f x^2) := integral_mono (by fun_prop) (by fun_prop) fun x => by
    --> x : Config 9  ⊢ (sin (an x) * f x) ^ 2 ≤ 10 / 7 * (WW x * f x ^ 2)
    have := Wp x
    --> this : 0 ≤ WW x
    have a : |an x|≤1.6*WW x := by rw [abs_of_nonneg (by unfold an; positivity)]; /-> ⊢ an x ≤ 1.6 * WW x -/ exact min_le_left _ _
    have b : sin (an x)^2≤10/7*WW x := by linarith [sb (an x)]
    linear_combination f x^2*b
  rw [integral_const_mul] at S
  --> S : ∫ (x : Config 9), (sin (an x) * f x) ^ 2 ≤ 10 / 7 * ∫ (a : Config 9), WW a * f a ^ 2
  linear_combination A+B+I+M+70*S-E*N
open Numerics
def bs (p : ℕ) := gto (al p) (.toLp 2 fun k => ce p k) fun _ => 0
lemma nue : nuclei=nucleiOf 4 nz nx := by simp [nuclei,nucleiOf,List.range_succ,nz,nx,tri]
lemma nre : nuclearRepulsion nuclei=nr := by rw [nue,nuclearRepulsion_nucleiOf]; /-> ⊢ ∑ a ∈ range 4, ∑ b ∈ range a, nz a * nz b / √(∑ k ∈ range 3, (nx a k - nx b k) ^ 2) = nr -/ rfl
lemma tri_state (H : Up.Facts) : ∃ f : Config 9 → ℝ, Trial f ∧ Pauli 5 f ∧ ∫ x, f x^2=1 ∧ (molecule 9 5 nuclei).energy f=ee ∧ ∫ x, WW x*f x^2=ew := by
  obtain ⟨a,b,c,-⟩ := H
  --> a : ∀ p < 18, 0 < al p;  b : ∀ i < 5, 0 < gw 0 i i;  c : ∀ i < 4, 0 < gw 1 i i
  try simp only [mem_range] at a b c
  have T (p) (h : p<18) : Trial (bs p) := by have := a p h; unfold bs; /-> this : 0 < al p  ⊢ Trial (gto (al p) (WithLp.toLp 2 fun k => ce p ↑k) fun x => 0) -/ fun_prop (disch:=assumption)
  have ap {p q} (h : p∈range 18) (k : q∈range 18) := add_pos (a p (mem_range.1 h)) (a q (mem_range.1 k))
  --> ap : ∀ {p q : ℕ}, p ∈ range 18 → q ∈ range 18 → 0 < al p + al q
  have O (s n) (h : ∀ i<n, 0<gw s i i) : Orbitals n (combine 18 bs (gu s)) := orbitals_of_gramSchmidt T sm (co s) (gw s) (fun p h q k => by rw [bs,bs,gto_overlap (add_pos (a p h) (a q k)),sm,prod_range]; rfl) (fun _ _ _ _ => by rw [gw]) (fun _ _ => by rw [gu]) h
  obtain ⟨t,p,n⟩ := occupy_spec (N:=9) (O 0 5 b) (O 1 4 c) rfl
  --> t : Trial (occupy 9 5 (combine 18 bs (gu 0)) (combine 18 bs (gu 1)))
  --> p : Pauli 5 (occupy 9 5 (combine 18 bs (gu 0)) (combine 18 bs (gu 1)))
  --> n : ∫ (x : Config 9), occupy 9 5 (combine 18 bs (gu 0)) (combine 18 bs (gu 1)) x ^ 2 = 1
  refine ⟨_,t,p,n,?_,?_⟩
  --> ⊢ (molecule 9 5 nuclei).energy (occupy 9 5 (combine 18 bs (gu 0)) (combine 18 bs (gu 1))) = ee
  · rw [←form_self,(elements_molecule 9 5 nuclei).density T (P:=da) (Q:=db) (O 0 5 b) (O 1 4 c) rfl (fun _ _ => rfl) (fun _ _ => rfl),nre,ee]
    refine congrArg₂ (fun x y : ℝ => nr+x+y/2) ?_ ?_ <;> refine sum_congr rfl fun p h => sum_congr rfl fun q k => ?_
    --> p : ℕ;  h : p ∈ range 18;  q : ℕ;  k : q ∈ range 18
    --> ⊢ (da p q + db p q) * form₁ (fun y => -(List.map (fun n => n.1 / ‖y - n.2‖) nuclei).sum) (bs p) (bs q) = (da p q + db p q) * (kin p q - ∑ a ∈ range 4, nz a * att p q a)
    · congr 1
      --> ⊢ … = kin p q - ∑ a ∈ range 4, nz a * att p q a
      have u := T p (mem_range.1 h); have v := T q (mem_range.1 k)
      --> u : Trial (bs p);  v : Trial (bs q)
      simp only [nue,sum_nucleiOf]
      --> ⊢ form₁ (fun y => -∑ x ∈ range 4, nz x / ‖y - !₂[nx x 0, nx x 1, nx x 2]‖) (bs p) (bs q) = …
      rw [form₁_eq (by fun_prop) u v,sub_eq_add_neg]
      --> ⊢ ∑ k, (∫ (x : Space), pd (unit k) (bs p) x * pd (unit k) (bs q) x) / 2 + ∫ (x : Space), (-∑ x_1 ∈ range 4, nz x_1 / ‖x - !₂[nx x_1 0, nx x_1 1, nx x_1 2]‖) * (bs p x * bs q x) = kin p q + -∑ a ∈ range 4, nz a * att p q a
      congr 1
      --> ⊢ ∑ k, (∫ (x : Space), pd (unit k) (bs p) x * pd (unit k) (bs q) x) / 2 = kin p q
      · simp only [bs,gto_slopes (ap h k),kin,sum_range,prod_range,ov,Fin.val_inj]
      --> ⊢ … = -∑ a ∈ range 4, nz a * att p q a
      · simp only [neg_mul,integral_neg,sum_mul]
        --> ⊢ -∫ (a : Space), ∑ i ∈ range 4, nz i / ‖a - !₂[nx i 0, nx i 1, nx i 2]‖ * (bs p a * bs q a) = -∑ a ∈ range 4, nz a * att p q a
        rw [integral_finsetSum _ (by intros; /-> a✝ : i✝ ∈ range 4  ⊢ Integrable (fun a => nz i✝ / ‖a - !₂[nx i✝ 0, nx i✝ 1, nx i✝ 2]‖ * (bs p a * bs q a)) volume -/ fun_prop)]
        --> ⊢ -∑ i ∈ range 4, ∫ (a : Space), … = -∑ a ∈ range 4, nz a * att p q a
        refine congrArg _ (sum_congr rfl fun z _ => ?_)
        --> z : ℕ;  x✝ : z ∈ range 4
        --> ⊢ ∫ (a : Space), nz z / ‖a - !₂[nx z 0, nx z 1, nx z 2]‖ * (bs p a * bs q a) = nz z * att p q z
        simp only [div_eq_mul_one_div (nz z),mul_assoc,integral_const_mul,bs]
        --> ⊢ nz z * ∫ (a : Space), 1 / ‖a - !₂[nx z 0, nx z 1, nx z 2]‖ * (gto (al p) (WithLp.toLp 2 fun k => ce p ↑k) (fun x => 0) a * gto (al q) (WithLp.toLp 2 fun k => ce q ↑k) (fun x => 0) a) = nz z * att p q z
        rw [gto_coulomb (ap h k)]
        --> ⊢ nz z * (2 * π / (al p + al q) * hermiteSum (al p) (WithLp.toLp 2 fun k => ce p ↑k) (fun x => 0) (al q) (WithLp.toLp 2 fun k => ce q ↑k) (fun x => 0) fun t => hermiteCoulomb 0 (al p + al q) t (productCentre (al p) (WithLp.toLp 2 fun k => ce p ↑k) (al q) (WithLp.toLp 2 fun k => ce q ↑k) - !₂[nx z 0, nx z 1, nx z 2])) = nz z * att p q z
        simp [att,hs,pr,pc,hermiteSum,hermiteCoulomb_zero,productCentre,sum_range_succ]
    --> p : ℕ;  h : p ∈ range 18;  q : ℕ;  k : q ∈ range 18
    --> ⊢ ∑ r ∈ range 18, ∑ s ∈ range 18, ((da p q + db p q) * (da r s + db r s) - da p s * da q r - db p s * db q r) * ∫ (y : Space) (z : Space), (bs p * bs q) y * (bs r * bs s) z / ‖y - z‖ = ∑ r ∈ range 18, ∑ s ∈ range 18, ((da p q + db p q) * (da r s + db r s) - da p s * da q r - db p s * db q r) * er p q r s
    · refine sum_congr rfl fun r l => sum_congr rfl fun s m => congrArg _ ?_
      --> r : ℕ;  l : r ∈ range 18;  s : ℕ;  m : s ∈ range 18
      --> ⊢ ∫ (y : Space) (z : Space), (bs p * bs q) y * (bs r * bs s) z / ‖y - z‖ = er p q r s
      simp only [Pi.mul_apply,bs]
      --> ⊢ ∫ (y : Space) (z : Space), gto (al p) (WithLp.toLp 2 fun k => ce p ↑k) (fun x => 0) y * gto (al q) (WithLp.toLp 2 fun k => ce q ↑k) (fun x => 0) y * (gto (al r) (WithLp.toLp 2 fun k => ce r ↑k) (fun x => 0) z * gto (al s) (WithLp.toLp 2 fun k => ce s ↑k) (fun x => 0) z) / ‖y - z‖ = er p q r s
      rw [gto_repulsion (ap h k) (ap l m)]
      simp [er,hs,pr,pc,hermiteSum,hermiteCoulomb_zero,productCentre,sum_range_succ]
  --> ⊢ ∫ (x : Config 9), WW x * occupy 9 5 (combine 18 bs (gu 0)) (combine 18 bs (gu 1)) x ^ 2 = ew
  · have B : TwoBody WW 0 w1 fun _ _ => 0 := ⟨by simp [WW],by simp,by unfold w1; fun_prop,by intros; /-> n✝ : ℕ;  i✝ j✝ : Fin n✝  ⊢ Weight fun x => 0 -/ fun_prop⟩
    --> B : TwoBody WW 0 w1 fun x x_1 => 0
    simp only [sq]
    --> ⊢ ∫ (x : Config 9), WW x * (… * occupy 9 5 (combine 18 bs (gu 0)) (combine 18 bs (gu 1)) x) = ew
    refine ((elements_mean B).density T (P:=da) (Q:=db) (O 0 5 b) (O 1 4 c) rfl (fun _ _ => rfl) (fun _ _ => rfl)).trans ?_
    --> ⊢ (0 + ∑ p ∈ range 18, ∑ q ∈ range 18, (da p q + db p q) * ∫ (y : Space), w1 y * (bs p y * bs q y)) + (∑ p ∈ range 18, ∑ q ∈ range 18, ∑ r ∈ range 18, ∑ s ∈ range 18, ((da p q + db p q) * (da r s + db r s) - da p s * da q r - db p s * db q r) * ∫ (y : Space) (z : Space), (bs p * bs q) y * (bs r * bs s) z * 0) / 2 = ew
    simp only [mul_zero,integral_zero,sum_const_zero,zero_div,add_zero,zero_add,ew]
    --> ⊢ … = ∑ p ∈ range 18, ∑ q ∈ range 18, (da p q + db p q) * mo p q
    refine sum_congr rfl fun p h => sum_congr rfl fun q k => congrArg _ ?_
    --> p : ℕ;  h : p ∈ range 18;  q : ℕ;  k : q ∈ range 18
    --> ⊢ ∫ (y : Space), w1 y * (bs p y * bs q y) = mo p q
    have u := T p (mem_range.1 h); have v := T q (mem_range.1 k)
    --> u : Trial (bs p);  v : Trial (bs q)
    simp only [w1,sum_mul]
    --> ⊢ ∫ (y : Space), ∑ i, (y.ofLp i / LL i) ^ 14 * (bs p y * bs q y) = mo p q
    rw [integral_finsetSum _ (by intros; fun_prop),mo,sum_range]
    --> ⊢ ∑ i, ∫ (a : Space), (a.ofLp i / LL i) ^ 14 * (bs p a * bs q a) = ∑ i, (∏ j ∈ range 3, qm_triple (al p) (ce p j) 0 (al q) (ce q j) 0 0 0 (if j = ↑i then 14 else 0)) / tri (↑i) 4.4 6.9 5.9 ^ 14
    refine sum_congr rfl fun j _ => ?_
    --> j : Fin 3;  x✝ : j ∈ univ
    --> ⊢ ∫ (a : Space), (a.ofLp j / LL j) ^ 14 * (bs p a * bs q a) = (∏ j_1 ∈ range 3, qm_triple (al p) (ce p j_1) 0 (al q) (ce q j_1) 0 0 0 (if j_1 = ↑j then 14 else 0)) / tri (↑j) 4.4 6.9 5.9 ^ 14
    have g (y : Space) : y j^14=gto 0 0 (fun i => if i=j then 14 else 0) y := by simp [gto]
    simp only [div_pow,div_mul_eq_mul_div,integral_div,g,bs]
    --> ⊢ (∫ (a : Space), gto 0 0 (fun i => if i = j then 14 else 0) a * (gto (al p) (WithLp.toLp 2 fun k => ce p ↑k) (fun x => 0) a * gto (al q) (WithLp.toLp 2 fun k => ce q ↑k) (fun x => 0) a)) / gto 0 0 (fun i => if i = j then 14 else 0) (WithLp.toLp 2 LL) = …
    rw [gto_triple (by simpa using ap h k),prod_range]
    --> ⊢ (∏ k, qm_triple (al p) ((WithLp.toLp 2 fun k => ce p ↑k).ofLp k) 0 (al q) ((WithLp.toLp 2 fun k => ce q ↑k).ofLp k) 0 0 (WithLp.ofLp 0 k) (if k = j then 14 else 0)) / … = (∏ i, qm_triple (al p) (ce p ↑i) 0 (al q) (ce q ↑i) 0 0 0 (if ↑i = ↑j then 14 else 0)) / tri (↑j) 4.4 6.9 5.9 ^ 14
    congr 1
    --> ⊢ ∏ k, … = ∏ i, …
    · simp [Fin.val_inj]
    --> ⊢ gto 0 0 (fun i => if i = j then 14 else 0) (WithLp.toLp 2 LL) = tri (↑j) 4.4 6.9 5.9 ^ 14
    · rw [←g]; /-> ⊢ (WithLp.toLp 2 LL).ofLp j ^ 14 = tri (↑j) 4.4 6.9 5.9 ^ 14 -/ fin_cases j <;> rfl
end
end

-- Module Main
theorem Facts.Up (h : _root_.Facts) : Up.Facts :=
  ⟨h.1, h.2.1, h.2.2.1, h.2.2.2.1, h.2.2.2.2.1, h.2.2.2.2.2.1, h.2.2.2.2.2.2.1, trivial⟩
section
open QM Finset Real Numerics
def ZS (u : ℕ) := {Z | ∃ (n : ℕ) (ψ : Fin n → Config 9 → ℝ), (∀ a, ((molecule 9 u nuclei).confine region).IsState (ψ a)) ∧ (∀ a b, a ≠ b → ∫ x, ψ a x * ψ b x = 0) ∧ Z = ∑ a, Real.exp (-(molecule 9 u nuclei).energy (ψ a) / 0.32)}
lemma repl (x : Config 9) (d : ∀ i j, i≠j → x i≠x j) (r : ∀ i, x i∈region) : 1.78≤∑ i, ∑ j ∈ Iio i, 1/‖x i-x j‖ := by
  refine le_trans (b:=∑ i : Fin 9, ∑ j ∈ Iio i, 1/20.2) (by norm_num [Fin.sum_univ_succ]) (sum_le_sum fun i _ => sum_le_sum fun j h => one_div_le_one_div_of_le (norm_sub_pos_iff.2 (d i j (mem_Iio.1 h).ne')) ?_)
  --> i : Fin 9;  x✝ : i ∈ univ;  j : Fin 9;  h : j ∈ Iio i  ⊢ ‖x i - x j‖ ≤ 20.2
  have q (k) : (x i k-x j k)^2≤4*LL k^2 := by
    have a := abs_lt.1 ((reg _).1 (r i) k); have b := abs_lt.1 ((reg _).1 (r j) k)
    --> a : -LL k < (x i).ofLp k ∧ (x i).ofLp k < LL k;  b : -LL k < (x j).ofLp k ∧ (x j).ofLp k < LL k
    nlinarith [a.1,a.2,b.1,b.2]
  apply le_of_sq_le_sq _ (by norm_num)
  --> ⊢ ‖x i - x j‖ ^ 2 ≤ 20.2 ^ 2
  simp only [EuclideanSpace.norm_sq_eq,norm_eq_abs,sq_abs]
  --> ⊢ ∑ x_1, (x i - x j).ofLp x_1 ^ 2 ≤ 20.2 ^ 2
  refine (sum_le_sum fun k _ => q k).trans ?_
  --> ⊢ ∑ i, 4 * LL i ^ 2 ≤ 20.2 ^ 2
  simp [Fin.sum_univ_three,LL]; /-> ⊢ 4 * 4.4 ^ 2 + 4 * 6.9 ^ 2 + 4 * 5.9 ^ 2 ≤ 20.2 ^ 2 -/ norm_num
lemma ZB {u} (h : u≤9) : ∀ z∈ZS u, z≤zb := by
  rintro _ ⟨n,f,s,o,rfl⟩
  --> n : ℕ;  f : Fin n → Config 9 → ℝ
  --> s : ∀ (a : Fin n), ((molecule 9 u nuclei).confine region).IsState (f a)
  --> o : ∀ (a b : Fin n), a ≠ b → ∫ (x : Config 9), f a x * f b x = 0
  --> ⊢ ∑ a, rexp (-(molecule 9 u nuclei).energy (f a) / 0.32) ≤ zb
  have t (a) : Test (f a) := ⟨(s a).1,(s a).2.1⟩
  have H := heat f t (fun a => (s a).2.2.1.2) fun a b => by
    --> a b : Fin n  ⊢ ∫ (x : Config 9), f a x * f b x = if a = b then 1 else 0
    split_ifs with e
    --> e : a = b  ⊢ ∫ (x : Config 9), f a x * f b x = 1
    · simpa [e,sq] using (s b).2.2.2
    --> e : ¬a = b  ⊢ ∫ (x : Config 9), f a x * f b x = 0
    · exact o a b e
  --> H : ∑ a, rexp (-(1 / 16) * KK (f a)) ≤ ZZ
  have e : ZZ=(zl 4.4*zl 6.9*zl 5.9)^9 := by
    rw [ZZ,←ix.prod_comp,Fintype.prod_prod_type]
    --> ⊢ ∏ x, ∏ y, (√(π / ((π / (2 * LJ (ix (x, y)))) ^ 2 / 16)) / 2 + 1) = (zl 4.4 * zl 6.9 * zl 5.9) ^ 9
    simp only [LJ,Equiv.symm_apply_apply,Fin.prod_const,Fin.prod_univ_three]; /-> ⊢ ((√(π / ((π / (2 * LL 0)) ^ 2 / 16)) / 2 + 1) * (√(π / ((π / (2 * LL 1)) ^ 2 / 16)) / 2 + 1) * (√(π / ((π / (2 * LL 2)) ^ 2 / 16)) / 2 + 1)) ^ 9 = (zl 4.4 * zl 6.9 * zl 5.9) ^ 9 -/ rfl
  rw [zb,←e]
  --> ⊢ ∑ a, rexp (-(molecule 9 u nuclei).energy (f a) / 0.32) ≤ rexp (-(nr + 1.78 - 99.92) / 0.32) * ZZ
  refine le_trans ?_ (mul_le_mul_of_nonneg_left H (exp_pos _).le)
  --> ⊢ … ≤ rexp (-(nr + 1.78 - 99.92) / 0.32) * ∑ a, rexp (-(1 / 16) * KK (f a))
  rw [mul_sum]
  --> ⊢ … ≤ ∑ i, rexp (-(nr + 1.78 - 99.92) / 0.32) * rexp (-(1 / 16) * KK (f i))
  refine sum_le_sum fun a _ => ?_
  --> a : Fin n;  x✝ : a ∈ univ  ⊢ … ≤ rexp (-(nr + 1.78 - 99.92) / 0.32) * rexp (-(1 / 16) * KK (f a))
  have l := low h (t a) (s a).2.2.1.1 1.78 (ae_distinct.mono fun x d z => repl x d ((s a).2.2.1.2 x z))
  --> l : ((nuclearRepulsion nuclei + 1.78 - 99.92) * ∫ (x : Config 9), f a x ^ 2) + 2e-2 * ∑ i, ∫ (x : Config 9), gradSqOf i (f a) x ≤ (molecule 9 u nuclei).energy (f a)
  rw [(s a).2.2.2] at l
  --> l : … * 1 + … ≤ (molecule 9 u nuclei).energy (f a)
  rw [←exp_add,exp_le_exp,KK,←nre]; norm_num only at l ⊢; /-> l : (nuclearRepulsion nuclei + 89 / 50 - 2498 / 25) * 1 + 1 / 50 * … ≤ (molecule 9 u nuclei).energy (f a)  ⊢ -(molecule 9 u nuclei).energy (f a) / (8 / 25) ≤ -(nuclearRepulsion nuclei + 89 / 50 - 2498 / 25) / (8 / 25) + -(1 / 16) * ∑ i, ∫ (x : Config 9), gradSqOf i (f a) x -/ linear_combination 3.125*l
theorem main : Facts → Claim (-113.579) ∧ ¬Claim (-30.174) := by
  intro F
  --> F : Facts
  obtain ⟨f,t,p,n,e,w⟩ := tri_state F.Up
  --> f : Config 9 → ℝ;  t : Trial f;  p : Pauli 5 f;  n : ∫ (x : Config 9), f x ^ 2 = 1
  --> e : (molecule 9 5 nuclei).energy f = ee;  w : ∫ (x : Config 9), WW x * f x ^ 2 = ew
  obtain ⟨-,-,-,a,b,-,c⟩ := F.Up
  --> a : ee + 113 * ew < -30.175;  b : 7 < nr;  c : -113.579 < -0.32 * log (10 * zb) ∧ True
  have N : ¬AtLeast ((molecule 9 5 nuclei).confine region) (-30.175) := fun h => by
    --> h : AtLeast ((molecule 9 5 nuclei).confine region) (-30.175)  ⊢ False
    have := cut t p n (by rw [nre]; linarith) h
    --> this : -30.175 ≤ (molecule 9 5 nuclei).energy f + 113 * ∫ (x : Config 9), WW x * f x ^ 2
    rw [e,w] at this; /-> this : -30.175 ≤ ee + 113 * ew -/ linarith
  simp only [AtLeast,not_forall,not_le] at N
  --> N : ∃ x, ∃ (_ : Test x) (_ : ….Allowed x), ((molecule 9 5 nuclei).confine region).energy x < -30.175 * ∫ (x_1 : Fin 9 → Space), x x_1 ^ 2
  obtain ⟨g,T,P,L⟩ := N
  --> g : (Fin 9 → Space) → ℝ;  T : Test g;  P : ((molecule 9 5 nuclei).confine region).Allowed g
  --> L : ((molecule 9 5 nuclei).confine region).energy g < -30.175 * ∫ (x : Fin 9 → Space), g x ^ 2
  change (molecule 9 5 nuclei).energy g<_ at L
  --> L : (molecule 9 5 nuclei).energy g < -30.175 * ∫ (x : Fin 9 → Space), g x ^ 2
  have q : 0<∫ x, g x^2 := by
    have l := low (by norm_num) T P.1 0 (.of_forall fun _ _ => by positivity)
    --> l : ((nuclearRepulsion nuclei + 0 - 99.92) * ∫ (x : Config 9), g x ^ 2) + 2e-2 * ∑ i, ∫ (x : Config 9), gradSqOf i g x ≤ (molecule 9 5 nuclei).energy g
    have : 0≤∑ i, ∫ x, gradSqOf i g x := by unfold gradSqOf; positivity
    refine lt_of_le_of_ne (by positivity) fun z => ?_
    --> z : 0 = ∫ (x : Fin 9 → Space), g x ^ 2  ⊢ False
    rw [←z] at l L; /-> L : (molecule 9 5 nuclei).energy g < -30.175 * 0;  l : … * 0 + … ≤ (molecule 9 5 nuclei).energy g -/ linarith
  obtain ⟨k,K⟩ : ∃ k : ℝ, k^2=(∫ x, g x^2)⁻¹ := ⟨√_,sq_sqrt (by positivity)⟩
  have U : Test fun x => k*g x := by fun_prop
  have S : ((molecule 9 5 nuclei).confine region).IsState fun x => k*g x := ⟨U.1,U.2,⟨fun i j a b x => by simp only [P.1 i j a b x,mul_neg],fun x h => P.2 x (right_ne_zero_of_mul h)⟩,by simp only [mul_pow,integral_const_mul,K,inv_mul_cancel₀ q.ne']⟩
  have E : (molecule 9 5 nuclei).energy (fun x => k*g x)<(-30.175) := by
    have := form_sum_sum (regular_molecule 9 5 nuclei).weight (range 1) (range 1) (fun _ => k) (fun _ => k) (fun _ _ => T.trial) (fun _ _ => T.trial)
    --> this : (form (molecule 9 5 nuclei) (fun x => ∑ i ∈ range 1, k * g x) fun x => ∑ j ∈ range 1, k * g x) = ∑ i ∈ range 1, ∑ j ∈ range 1, k * form (molecule 9 5 nuclei) g g * k
    simp only [sum_range_one,form_self] at this
    --> this : ((molecule 9 5 nuclei).energy fun x => k * g x) = k * (molecule 9 5 nuclei).energy g * k
    rw [this,mul_right_comm,←sq,K,inv_mul_lt_iff₀ q]; /-> ⊢ (molecule 9 5 nuclei).energy g < (∫ (x : Fin 9 → Space), g x ^ 2) * -30.175 -/ linarith
  have A := le_csSup ⟨_,ZB (u:=5) (by norm_num)⟩ (show _∈ZS 5 from ⟨1,_,fun _ => S,fun a b h => (h (Subsingleton.elim a b)).elim,rfl⟩)
  --> A : ∑ a, rexp ((-(molecule 9 5 nuclei).energy fun x => k * g x) / 0.32) ≤ sSup (ZS 5)
  rw [Fin.sum_univ_one] at A
  --> A : rexp ((-(molecule 9 5 nuclei).energy fun x => k * g x) / 0.32) ≤ sSup (ZS 5)
  have B := A.trans (single_le_sum (s:=range 10) (f:=fun u => sSup (ZS u)) (fun u _ => Real.sSup_nonneg (by rintro _ ⟨_,_,_,_,rfl⟩; positivity)) (show 5∈range 10 by simp))
  --> B : rexp ((-(molecule 9 5 nuclei).energy fun x => k * g x) / 0.32) ≤ ∑ x ∈ range 10, sSup (ZS x)
  have C : ∑ u∈range 10, sSup (ZS u)≤10*zb := (sum_le_sum fun u h => Real.sSup_le (ZB (mem_range_succ_iff.1 h)) (by unfold zb zl; positivity)).trans (by simp)
  have x := log_le_log ((exp_pos _).trans_le B) C
  --> x : log (∑ x ∈ range 10, sSup (ZS x)) ≤ log (10 * zb)
  have y := log_le_log (exp_pos _) B
  --> y : log (rexp ((-(molecule 9 5 nuclei).energy fun x => k * g x) / 0.32)) ≤ log (∑ x ∈ range 10, sSup (ZS x))
  rw [log_exp] at y
  --> y : (-(molecule 9 5 nuclei).energy fun x => k * g x) / 0.32 ≤ log (∑ x ∈ range 10, sSup (ZS x))
  have Q : quantity= -0.32*Real.log (∑ u∈range 10, sSup (ZS u)) := rfl
  simp only [Claim,Q,not_le]
  --> ⊢ -113.579 ≤ -0.32 * log (∑ u ∈ range 10, sSup (ZS u)) ∧ -0.32 * log (∑ u ∈ range 10, sSup (ZS u)) < -30.174
  exact ⟨by linarith,by norm_num only at y E ⊢; erw [show ∀ a : ℝ, a/(8/25)=25/8*a from fun a => by ring] at y; /-> y : (25 / 8 * -(molecule 9 5 nuclei).energy fun x => k * g x) ≤ log (∑ x ∈ range 10, sSup (ZS x));  E : ((molecule 9 5 nuclei).energy fun x => k * g x) < -(1207 / 40)  ⊢ -(8 / 25) * log (∑ u ∈ range 10, sSup (ZS u)) < -(15087 / 500) -/ linarith⟩
end
```
